# Ionisation energy of LiNaH: bounds proved in Lean

## Problem

I want rigorous lower and upper bounds on the ionisation energy of a model transition state for passing a hydrogen atom from LiH to Na, in hartree. That is the ground-state energy with 14 electrons minus that with 15, at the same positions of the nuclei. The Hamiltonian is the nonrelativistic Coulomb one, with fixed point nuclei, and each energy includes their repulsion. The Lean file below gives their positions in bohr. Each energy is the infimum over states of every spin.

## Result

The exact value is between 0 and 2.0197.

## The claim in Lean 4

```lean
import Mathlib

open MeasureTheory

abbrev Space := EuclideanSpace ℝ (Fin 3)

/-- `N` quantum particles: their masses, their potential energy, and a condition on their wave function. -/
structure Particles (N : ℕ) where
  mass : Fin N → ℝ
  potential : (Fin N → Space) → ℝ
  Allowed : ((Fin N → Space) → ℝ) → Prop

def Particles.IsState {N : ℕ} (S : Particles N) (ψ : (Fin N → Space) → ℝ) : Prop :=
  ContDiff ℝ (⊤ : ℕ∞) ψ ∧ HasCompactSupport ψ ∧ S.Allowed ψ ∧ ∫ x, ψ x ^ 2 = 1

noncomputable def kinetic {N : ℕ} (mass : Fin N → ℝ) (ψ : (Fin N → Space) → ℝ)
    (x : Fin N → Space) : ℝ :=
  ∑ i, ∑ k, fderiv ℝ ψ x (Pi.single i (EuclideanSpace.single k 1)) ^ 2 / (2 * mass i)

noncomputable def Particles.energy {N : ℕ} (S : Particles N) (ψ : (Fin N → Space) → ℝ) : ℝ :=
  ∫ x, (kinetic S.mass ψ x + S.potential x * ψ x ^ 2)

noncomputable def Particles.groundEnergy {N : ℕ} (S : Particles N) : ℝ :=
  sInf (S.energy '' {ψ | S.IsState ψ})

/-- The Pauli principle for electrons, of which the first `up` have spin up and the rest spin down. -/
def Pauli {N : ℕ} (up : ℕ) (ψ : (Fin N → Space) → ℝ) : Prop :=
  ∀ i j : Fin N, i ≠ j → (i.val < up ↔ j.val < up) → ∀ x, ψ (x ∘ Equiv.swap i j) = -ψ x

/-- The Coulomb energy of electrons at `x`, among nuclei given as (charge, position). -/
noncomputable def coulomb {N : ℕ} (nuclei : List (ℝ × Space)) (x : Fin N → Space) : ℝ :=
  ∑ i, ((∑ j ∈ Finset.Iio i, 1 / ‖x i - x j‖) - (nuclei.map fun n => n.1 / ‖x i - n.2‖).sum)

/-- The Coulomb repulsion of the nuclei, with each pair counted once. -/
noncomputable def nuclearRepulsion : List (ℝ × Space) → ℝ
  | [] => 0
  | n :: rest => (rest.map fun m => n.1 * m.1 / ‖n.2 - m.2‖).sum + nuclearRepulsion rest

/-- `N` electrons, `up` of them with spin up, among fixed nuclei. -/
noncomputable def molecule (N up : ℕ) (nuclei : List (ℝ × Space)) : Particles N where
  mass _ := 1
  potential x := coulomb nuclei x + nuclearRepulsion nuclei
  Allowed := Pauli up

/-- The same particles, with a further condition on their wave function. -/
def Particles.restrict {N : ℕ} (S : Particles N) (P : ((Fin N → Space) → ℝ) → Prop) : Particles N :=
  { S with Allowed := fun ψ => S.Allowed ψ ∧ P ψ }

/-- The same particles, with `V` added to their potential energy. -/
def Particles.perturb {N : ℕ} (S : Particles N) (V : (Fin N → Space) → ℝ) : Particles N :=
  { S with potential := fun x => S.potential x + V x }

/-- The energy levels, by the min-max principle. They are counted from 0, with multiplicity. -/
noncomputable def Particles.level {N : ℕ} (S : Particles N) (k : ℕ) : ℝ :=
  sInf {E | ∃ ψ : Fin (k + 1) → (Fin N → Space) → ℝ, ∀ c : Fin (k + 1) → ℝ, ∑ a, c a ^ 2 = 1 →
    S.IsState (∑ a, c a • ψ a) ∧ S.energy (∑ a, c a • ψ a) ≤ E}

noncomputable def mean {N : ℕ} (f ψ : (Fin N → Space) → ℝ) : ℝ :=
  ∫ x, f x * ψ x ^ 2

/-- The value of `A` in the ground state, or its least value if there are several: the lower limit of
`A ψ` as the energy of `ψ` tends to the lowest. -/
noncomputable def Particles.groundValue {N : ℕ} (S : Particles N) (A : ((Fin N → Space) → ℝ) → ℝ) : ℝ :=
  sSup {a | ∃ ε > 0, ∀ ψ, S.IsState ψ → S.energy ψ ≤ S.groundEnergy + ε → a ≤ A ψ}

noncomputable def nuclei : List (ℝ × Space) :=
  [(3, !₂[0, 0, -6.225]), (1, !₂[0, 0, -2.489]), (11, !₂[0, 0, 1.924])]

noncomputable def quantity : ℝ :=
  (molecule 14 7 nuclei).groundEnergy
    - (molecule 15 8 nuclei).groundEnergy

def Claim (bound : ℝ) : Prop :=
  bound ≤ quantity
```

## Numerical facts

These assertions were checked in ball arithmetic. The proof assumes them, as the proposition `Facts` about exact real numbers, with their definitions in the namespace `Numerics`. A body of `...` stands for an array in the certificate.

```python
# Left out here: 106 repetitive lines, which define qm_gauss_derivative, qm_gauss_coefficient, qm_boys_down, qm_hermite_coulomb, qm_cell, qm_below_gaussian, qm_below_shell, qm_below_soft, qm_below_power, qm_below_poles, qm_choices, qm_swap and more.

LN = 7
KK = 13
LB = 7
@table(40)
def gm(n: Nat) -> Real:
    return sqrt(pi) if n == 0 else 0 if n == 1 else (real(n) - 1) / 2 * gm(n - 2)
def lc(m: Nat, j: Nat, i: Nat) -> Real:
    return (prod(2 * real(k) + 1 for k in range(m)) if i == 0 else 0) if j == 0 else (
        (2 * real(m) + 1) * lc(m, j - 1, i) if j == 1 else
        ((2 * real(j) + 2 * real(m) - 1) * lc(m, j - 1, i) - (0 if i == 0 else (real(j) + 2 * real(m) - 1) * lc(m, j - 2, i - 1))) / j)
def am(l: Nat, m: Nat) -> Nat:
    return (m - l) + (l - m)
def cis(l: Nat, m: Nat, w: Nat) -> Real:
    return (1 if w % 4 == 0 else -1 if w % 4 == 2 else 0) if l <= m else (1 if w % 4 == 1 else -1 if w % 4 == 3 else 0)
def ynorm(l: Nat, m: Nat) -> Real:
    return sqrt((2 * real(l) + 1) * factorial(l - am(l, m)) / ((real(4) if m == l else real(2)) * pi * factorial(l + am(l, m))))
@table(LN, KK, 4, 4, 4, LN)
def yc(l: Nat, m: Nat, i: Nat, u: Nat, v: Nat, w: Nat) -> Real:
    return ynorm(l, m) * lc(am(l, m), l - am(l, m), i) * choose(i, u) * choose(u, v) * choose(am(l, m), w) * cis(l, m, w)
@table(2, KK, KK)
def wk(t: Nat, n: Nat, j: Nat) -> Real:
    return gm(n + j) if t == 0 else choose(n, j) * gm(n - j)
@table(LN, KK, 4, 4, 4, LN, 3)
def ye(l: Nat, m: Nat, i: Nat, u: Nat, v: Nat, w: Nat, k: Nat) -> Nat:
    return 2 * v + (am(l, m) - w) if k == 0 else 2 * (u - v) + w if k == 1 else l - am(l, m) - 2 * i + 2 * (i - u)
def UV0(t: Nat, l: Nat, m: Nat, L: Nat, M: Nat, x: Nat, y: Nat, z: Nat) -> Real:
    return sum(yc(l, m, i, u, v, w) * sum(yc(L, M, I, U, V, W) * (
        wk(t, ye(l, m, i, u, v, w, 0) + ye(L, M, I, U, V, W, 0), x) * wk(t, ye(l, m, i, u, v, w, 1) + ye(L, M, I, U, V, W, 1), y) * wk(t, ye(l, m, i, u, v, w, 2) + ye(L, M, I, U, V, W, 2), z))
        for I in range((L - am(L, M)) // 2 + 1) for U in range(I + 1) for V in range(U + 1) for W in range(am(L, M) + 1))
        for i in range((l - am(l, m)) // 2 + 1) for u in range(i + 1) for v in range(u + 1) for w in range(am(l, m) + 1))
def isq(a: Nat) -> Nat:
    return 0 if a < 1 else 1 if a < 4 else 2 if a < 9 else 3 if a < 16 else 4 if a < 25 else 5 if a < 36 else 6
@table(2, KK, 49, 49, KK, KK)
def UV(t: Nat, j: Nat, a: Nat, b: Nat, x: Nat, y: Nat) -> Real:
    return UV0(t, isq(a), a - isq(a) * isq(a), isq(b), b - isq(b) * isq(b), x, y, j - x - y) if x + y <= j else 0
def ang(j: Nat, a: Nat, b: Nat, c: Nat, d: Nat, m: Nat, n: Nat, o: Nat, p: Nat) -> Real:
    return sum(UV(0, j, a * a + m, c * c + o, x, y) * UV(1, j, b * b + n, d * d + p, x, y) for x in range(j + 1) for y in range(j - x + 1))
def cgd(a: Nat, b: Nat, L: Nat, M: Nat, m: Nat, n: Nat) -> Real: ...
def cz(a: Nat) -> Real: ...
def tri(L: Nat, a: Nat, b: Nat) -> Nat:
    return 1 if L <= a + b and a <= L + b and b <= L + a else 0
@table(LN, LN, KK, 2 * KK, KK, KK)
def cg(a: Nat, b: Nat, L: Nat, M: Nat, m: Nat, n: Nat) -> Real:
    return 0 if tri(L, a, b) == 0 else cz(a) * (real(1) if m == n else real(0)) if L == 0 else cgd(a, b, L, M, m, n)
def sg(L: Nat, a: Nat, b: Nat) -> Real:
    return 1 if (L + (a + b)) % 2 == 0 else -1
assert all(cg(a, b, L, M, m, n) == sg(L, a, b) * cg(b, a, L, M, n, m) for a in range(LN) for b in range(LN) for L in range(KK) for M in range(2 * L + 1) for m in range(2 * a + 1) for n in range(2 * b + 1))
def act(j: Nat, m: Nat, n: Nat) -> Nat:
    return 1 if j % 2 == m % 2 and n % 2 == m % 2 and j <= n else 0
@table(LN, LN, LN, LN, KK, LB)
def aw(a: Nat, b: Nat, c: Nat, d: Nat, j: Nat, L: Nat) -> Real:
    return 0 if act(j, a + c, b + d) == 0 else sum(0 if cg(a, b, L, 0, m, n) == 0 else cg(a, b, L, 0, m, n) * sum(
        0 if cg(c, d, L, 0, o, p) == 0 else cg(c, d, L, 0, o, p) * ang(j, a, b, c, d, m, n, o, p)
        for o in range(2 * c + 1) for p in range(2 * d + 1)) for m in range(2 * a + 1) for n in range(2 * b + 1))
@table(LN, LN, LN, LN, KK)
def ae(a: Nat, b: Nat, c: Nat, d: Nat, j: Nat) -> Real:
    @table(2 * a + 1, 2 * b + 1, 2 * c + 1, 2 * d + 1)
    def T0(m: Nat, n: Nat, o: Nat, p: Nat) -> Real:
        return ang(j, a, b, c, d, m, n, o, p)
    def one(K: Nat, N: Nat) -> Real:
        @table(2 * a + 1, 2 * b + 1)
        def T1(m: Nat, n: Nat) -> Real:
            return 0 if tri(K, c, d) == 0 else sum(0 if cg(c, d, K, N, o, p) == 0 else cg(c, d, K, N, o, p) * T0(m, n, o, p) for o in range(2 * c + 1) for p in range(2 * d + 1))
        return sum(abs((0 if tri(K, c, d) == 0 or tri(L, a, b) == 0 else sum(0 if cg(a, b, L, M, m, n) == 0 else cg(a, b, L, M, m, n) * T1(m, n) for m in range(2 * a + 1) for n in range(2 * b + 1)))
            - (aw(a, b, c, d, j, L) if L == K and M == N else 0)) for L in range(LB) for M in range(2 * L + 1))
    return sum(one(K, N) for K in range(LB) for N in range(2 * K + 1))
assert all(act(j, a + c, b + d) != 0 or ae(a, b, c, d, j) == 0 for a in range(LN) for b in range(LN) for c in range(LN) for d in range(LN) for j in range(KK))
def pw(L: Nat, a: Nat, b: Nat, c: Nat, d: Nat, m: Nat, n: Nat, o: Nat, p: Nat) -> Real:
    return sum(0 if cg(a, b, L, M, m, n) == 0 else cg(a, b, L, M, m, n) * cg(c, d, L, M, o, p) for M in range(2 * L + 1))
def sj(a: Nat, b: Nat, c: Nat, d: Nat, K: Nat, J: Nat) -> Real: ...
def recerr(a: Nat, b: Nat, c: Nat, d: Nat, m: Nat, n: Nat, o: Nat, p: Nat) -> Real:
    @table(KK)
    def T2(J: Nat) -> Real:
        return pw(J, b, c, a, d, n, o, m, p)
    return sum(abs(pw(K, a, b, c, d, m, n, o, p) - sum(sj(a, b, c, d, K, J) * T2(J) for J in range(KK))) for K in range(KK))
@table(LN, LN, LN, LN)
def rece(a: Nat, b: Nat, c: Nat, d: Nat) -> Real:
    return sum(recerr(a, b, c, d, m, n, o, p) for m in range(2 * a + 1) for n in range(2 * b + 1) for o in range(2 * c + 1) for p in range(2 * d + 1))
def tau(L: Nat, a: Nat, b: Nat) -> Real:
    return 0 if tri(L, a, b) == 0 else (2 * L + 1) / (2 * b + 1)
@table(KK, LN, LN, LN)
def cone(L: Nat, a: Nat, b: Nat, d: Nat) -> Real:
    return sum(abs(sum(pw(L, a, b, a, d, m, n, m, p) for m in range(2 * a + 1)) - (tau(L, a, b) if b == d and n == p else 0)) for n in range(2 * b + 1) for p in range(2 * d + 1))

def NT() -> Nat: ...
def oc(j: Nat) -> Real: ...
def ot(j: Nat) -> Real: ...
def NO() -> Nat: ...
def og(j: Nat) -> Real:
    return 0 if j == 0 or NO() < j else 0.00001 * exp(j / 40000)
def mK() -> Real: ...
def dK() -> Real: ...
def soft(m: Real, r: Real) -> Real:
    return 2 * m / sqrt(pi) * boys(0, m ** 2 * r ** 2)
def oP(r: Real, R: Real, k: Nat) -> Real:
    return sum((oc(j) if k == 0 else 0) if ot(j) == 0 else qm_below_gaussian(oc(j), ot(j), 3, r, R, k) for j in range(NT()))
def oB(i: Nat) -> Real:
    return oP(og(i), og(i + 1), 0) + sum(min(0, oP(og(i), og(i + 1), k + 1)) for k in range(3))
assert 0 < mK() and 0 < dK() and og(0) == 0 and og(NO() + 1) == 0
assert all(0 <= ot(j) for j in range(NT()))
assert all(0 <= og(i) and 1 <= oB(i) * (max(0, 1 / og(i + 1) - soft(mK(), og(i))) + dK() if i < NO() else dK()) for i in range(NO() + 1))
def Ze(A: Nat) -> Real:
    return 11 if A == 0 else 3 if A == 1 else 1
def Zp(A: Nat) -> Real:
    return 1.924 if A == 0 else -6.225 if A == 1 else -2.489
def imom(n: Nat, a: Real, r: Real, e: Real) -> Real:
    return sqrt(pi) / (2 * sqrt(a)) * erf(sqrt(a) * r) if n == 0 else (1 - e) / (2 * a) if n == 1 else (
        (real(n) - 1) * imom(n - 2, a, r, e) - r ** (n - 1) * e) / (2 * a)
def mom(n: Nat, a: Real, r: Real) -> Real:
    return imom(n, a, r, exp(-a * r ** 2))
def cq(Z: Real, l: Nat, t: Real, U: Real, x: Real, y: Real) -> Real:
    return t * (real(l) * (real(l) + 1)) / 2 - Z * y + min(U * x ** 2, U * y ** 2)
def ca(q: Real, t: Real, e: Real, x: Real, y: Real) -> Real:
    return (t * x ** 2 / 2 - (y - x) ** 2 * (abs(q) * (1 + x / (2 * (y - x))) + y ** 2 / e)) / (y - x)
def cb(q: Real, x: Real, y: Real) -> Real:
    return (y - x) * (q - 2 * (y - x) / x * abs(q))

@table(LN, LN)
def cme(a: Nat, b: Nat) -> Real:
    return sum(abs(sum(pw(L, a, b, a, b, m, n, o, p) for L in range(KK)) - ((real(1) if n == p else 0) if m == o else 0)) for m in range(2 * a + 1) for n in range(2 * b + 1) for o in range(2 * a + 1) for p in range(2 * b + 1))

def rq(A: Nat, k: Nat) -> Real: ...
def rv(A: Nat, k: Nat) -> Real: ...
wK = 1 / (2 * mK() ** 2)
assert all(0 < rv(A, k) for A in range(3) for k in range(4))
def vP(A: Nat, r: Real, R: Real, k: Nat) -> Real:
    return sum(qm_below_soft(rq(A, j), 1 / sqrt(wK + rv(A, j)), 3, r, R, k) for j in range(4))
def vB(A: Nat, r: Real, R: Real) -> Real:
    return vP(A, r, R, 0) + sum(min(0, vP(A, r, R, k + 1)) for k in range(3))


def n_0() -> Nat: ...
def sh_0(a: Nat) -> Nat: ...
def np_0() -> Nat: ...
def al_0(p: Nat) -> Real: ...
def cf_0(a: Nat, p: Nat) -> Real: ...
def M_0() -> Nat: ...
def K_0() -> Nat: ...
def g_0(i: Nat) -> Real: ...
def th_0(i: Nat) -> Real: ...
def U_0(i: Nat) -> Real: ...
def gc_0(i: Nat) -> Real: ...
def nq_0() -> Nat: ...
def pix_0(p: Nat, q: Nat) -> Nat: ...
def ex_0(P: Nat) -> Real: ...
def off_0(l: Nat) -> Nat: ...
def cnt_0(l: Nat) -> Nat: ...
def cl_0(L: Nat, a: Nat, b: Nat) -> Nat: ...
def ps_0(L: Nat, a: Nat, b: Nat) -> Nat: ...
def rk_0(t: Nat, L: Nat, p: Nat) -> Nat: ...
def fo_0(t: Nat, L: Nat, p: Nat) -> Nat: ...
def fd_0(i: Nat) -> Real: ...
def bb_0(a: Nat, b: Nat) -> Real: ...
def c0_0() -> Real: ...
assert all(sh_0(a) < LN for a in range(n_0())) and all(0 < al_0(p) for p in range(np_0())) and 0 < g_0(K_0())
assert K_0() <= M_0() and g_0(0) == 0 and g_0(M_0() + 1) == 0 and all(g_0(i) <= g_0(j) for j in range(M_0() + 1) for i in range(j + 1)) and all(0 <= th_0(i) for i in range(K_0()))
assert all(0 < ex_0(P) for P in range(nq_0())) and all(pix_0(p, q) < nq_0() and ex_0(pix_0(p, q)) == al_0(p) + al_0(q) for p in range(np_0()) for q in range(np_0()))
assert off_0(0) == 0 and off_0(7) == n_0() and cnt_0(7) == 0 and all(off_0(l + 1) == off_0(l) + cnt_0(l) and all(off_0(l) + i < n_0() and sh_0(off_0(l) + i) == l for i in range(cnt_0(l))) for l in range(7))
@table(n_0(), n_0())
def S_0(a: Nat, c: Nat) -> Real:
    return sum(cf_0(a, p) * cf_0(c, q) * mom(2 * sh_0(a) + 2, al_0(p) + al_0(q), g_0(K_0())) for p in range(np_0()) for q in range(np_0())) if sh_0(a) == sh_0(c) else 0
def hw_0(a: Nat) -> Real: ...
assert all(S_0(a, a) <= 1 for a in range(n_0())) and psd(n_0(), lambda a, c: (real(1) if a == c else 0) - S_0(a, c)) and all(0 <= hw_0(a) for a in range(n_0()))
@table(n_0(), n_0(), nq_0())
def cc_0(a: Nat, c: Nat, P: Nat) -> Real:
    return sum(cf_0(a, p) * cf_0(c, q) if pix_0(p, q) == P else 0 for p in range(np_0()) for q in range(np_0()))
@table(nq_0(), 2 * 7 - 1, 2 * 7 - 1, NT())
def PB_0(Q: Nat, n: Nat, j: Nat, t: Nat) -> Real:
    return oc(t) * (ot(t) ** j / sqrt(ex_0(Q) + ot(t)) ** (n + j + 3))
@table(nq_0(), nq_0(), 2, NT())
def PA_0(Q: Nat, P: Nat, k: Nat, t: Nat) -> Real:
    return 1 / sqrt(ex_0(P) + ex_0(Q) * ot(t) / (ex_0(Q) + ot(t))) ** (k + 2)
@table(2 * 7 - 1, 7, 7, nq_0(), nq_0())
def Kp_0(m: Nat, n: Nat, j: Nat, Q: Nat, P: Nat) -> Real:
    return sum(PB_0(Q, 2 * n + m % 2, 2 * j + m % 2, t) * (PA_0(Q, P, 0, t) ** ((m + 1) // 2 + j) * PA_0(Q, P, 1, t)) for t in range(NT())) if j <= n and 2 * n + m % 2 < 2 * 7 - 1 else 0
@table(n_0(), n_0(), 7, 7, nq_0())
def H1_0(a: Nat, c: Nat, n: Nat, j: Nat, Q: Nat) -> Real:
    return sum(cc_0(a, c, P) * Kp_0(sh_0(a) + sh_0(c), n, j, Q, P) for P in range(nq_0())) if j <= n else 0
@table(n_0() * n_0(), n_0() * n_0(), 7)
def r0_0(u: Nat, v: Nat, j: Nat) -> Real:
    a = u // n_0()
    b = u % n_0()
    c = v // n_0()
    d = v % n_0()
    k = (sh_0(b) + sh_0(d)) // 2
    return sum(cc_0(b, d, Q) * H1_0(a, c, k, j, Q) for Q in range(nq_0())) if j <= k and (sh_0(b) + sh_0(d)) % 2 == (sh_0(a) + sh_0(c)) % 2 else 0
assert all(sh_0(a) < 7 for a in range(n_0()))
def r_0(u: Nat, v: Nat, j: Nat) -> Real:
    return 0 if act(j, sh_0(u // n_0()) + sh_0(v // n_0()), sh_0(u % n_0()) + sh_0(v % n_0())) == 0 else r0_0(u, v, j // 2)
@table(n_0() * n_0(), n_0() * n_0())
def e_0(u: Nat, v: Nat) -> Real:
    return sum(abs(r_0(u, v, j)) * ae(sh_0(u // n_0()), sh_0(u % n_0()), sh_0(v // n_0()), sh_0(v % n_0()), j) for j in range(KK))
@table(LB, n_0() * n_0(), n_0() * n_0())
def R_0(L: Nat, u: Nat, v: Nat) -> Real:
    return sum(r_0(u, v, j) * aw(sh_0(u // n_0()), sh_0(u % n_0()), sh_0(v // n_0()), sh_0(v % n_0()), j, L) for j in range(KK)) + (sum((e_0(u, w) + e_0(w, u)) / 2 for w in range(n_0() * n_0())) if u == v else 0)
def xd_0(L: Nat, a: Nat, b: Nat, c: Nat, d: Nat) -> Real:
    h = max(ps_0(L, a, b), ps_0(L, c, d))
    return fd_0(fo_0(3, L, cl_0(L, a, b)) + h * (h + 1) // 2 + min(ps_0(L, a, b), ps_0(L, c, d)))
def xs_0(L: Nat, a: Nat, b: Nat, c: Nat, d: Nat) -> Real:
    return xd_0(L, a, b, c, d) if b <= a else sg(L, sh_0(a), sh_0(b)) * sg(L, sh_0(c), sh_0(d)) * xd_0(L, b, a, d, c)
@table(LB, n_0() * n_0())
def cu_0(L: Nat, u: Nat) -> Nat:
    return cl_0(L, u // n_0(), u % n_0())
@table(LB, n_0() * n_0(), n_0() * n_0())
def X0_0(L: Nat, v: Nat, u: Nat) -> Real:
    return 0 if cu_0(L, v) == 2 or cu_0(L, u) != cu_0(L, v) else xs_0(L, u // n_0(), u % n_0(), v // n_0(), v % n_0())
def X_0(L: Nat, u: Nat, v: Nat) -> Real:
    return 0 if cu_0(L, v) == 2 else X0_0(L, v, u) if cu_0(L, u) == cu_0(L, v) else 0
@table(LB, n_0() * n_0(), n_0() * n_0())
def RX_0(L: Nat, b: Nat, i: Nat) -> Real:
    return 0 if cu_0(L, b) == 2 or cu_0(L, i) == 2 else sum(R_0(L, i, j) * X0_0(L, b, j) if cu_0(L, j) == cu_0(L, b) else 0 for j in range(n_0() * n_0()))
@table(LB, n_0() * n_0(), n_0() * n_0())
def w_0(L: Nat, a: Nat, b: Nat) -> Real:
    return 2 * X_0(L, a, b) - (0 if cu_0(L, a) == 2 or cu_0(L, b) == 2 else sum(X0_0(L, a, i) * RX_0(L, b, i) if cu_0(L, i) == cu_0(L, a) else 0 for i in range(n_0() * n_0())))
def fF_0(t: Nat, L: Nat, p: Nat, a: Nat, b: Nat, k: Nat) -> Real:
    return fd_0(fo_0(t, L, p) + ps_0(L, a, b) * rk_0(t, L, p) + k)
def ms_0() -> Nat: ...
@table(3, KK, 2, ms_0(), ms_0())
def Zt_0(t: Nat, L: Nat, p: Nat, i: Nat, j: Nat) -> Real:
    x = fo_0(t, L, p) + i * rk_0(t, L, p)
    y = fo_0(t, L, p) + j * rk_0(t, L, p)
    return sum(fd_0(x + k) * fd_0(y + k) for k in range(rk_0(t, L, p)))
def Z_0(t: Nat, L: Nat, a: Nat, b: Nat, c: Nat, d: Nat) -> Real:
    return sum(Zt_0(t, L, p, ps_0(L, a, b), ps_0(L, c, d)) if cl_0(L, a, b) == p and cl_0(L, c, d) == p else 0 for p in range(2))
def G_0(L: Nat, a: Nat, b: Nat, c: Nat, d: Nat) -> Real:
    return Z_0(1, L, a, b, c, d) + (bb_0(a, b) * bb_0(c, d) if L == 0 else 0)
def Z2_0(L: Nat, a: Nat, b: Nat, c: Nat, d: Nat) -> Real:
    return (real(1) / 2 * w_0(L, n_0() * a + b, n_0() * c + d) if L < LB else 0) - ((hw_0(a) if b == d else 0) if a == c else 0) - Z_0(0, L, a, b, c, d) - sum(
        0 if sj(sh_0(c), sh_0(a), sh_0(b), sh_0(d), K, L) == 0 else sj(sh_0(c), sh_0(a), sh_0(b), sh_0(d), K, L) * (G_0(K, c, a, b, d) - Z_0(2, K, c, a, b, d)) for K in range(KK)) - sg(L, sh_0(c), sh_0(d)) * sum(
        0 if sj(sh_0(d), sh_0(a), sh_0(b), sh_0(c), K, L) == 0 else sj(sh_0(d), sh_0(a), sh_0(b), sh_0(c), K, L) * (-2 * Z_0(2, K, d, a, b, c)) for K in range(KK))
def ZD_0(L: Nat, a: Nat, b: Nat, c: Nat, d: Nat) -> Real:
    return Z2_0(L, a, b, c, d) + sg(L, sh_0(a), sh_0(b)) * (sg(L, sh_0(c), sh_0(d)) * Z2_0(L, b, a, d, c))
assert all(psd(n_0() * n_0(), lambda u, v: ZD_0(L, u // n_0(), u % n_0(), v // n_0(), v % n_0()) + (real(1000) if u == v and tri(L, sh_0(u // n_0()), sh_0(u % n_0())) == 0 else 0)) for L in range(KK))
def Q_0(L: Nat, a: Nat, b: Nat, c: Nat, d: Nat) -> Real:
    return sg(L, sh_0(c), sh_0(d)) * Z_0(0, L, a, b, d, c) + sg(L, sh_0(a), sh_0(b)) * Z_0(0, L, b, a, c, d) - 2 * (Z_0(0, L, a, b, c, d) + sg(L, sh_0(a), sh_0(b)) * (sg(L, sh_0(c), sh_0(d)) * Z_0(0, L, b, a, d, c)))
@table(n_0(), n_0())
def cQ_0(b: Nat, d: Nat) -> Real:
    return sum(Q_0(L, a, b, c, d) * (S_0(a, c) * tau(L, sh_0(a), sh_0(b))) for L in range(KK) for a in range(n_0()) for c in range(n_0()))
@table(n_0(), n_0())
def Mh_0(b: Nat, d: Nat) -> Real:
    return 2 * c0_0() * (bb_0(b, d) * cz(sh_0(b))) - cQ_0(b, d) - sum((G_0(L, a, b, c, d) + 3 * Z_0(2, L, a, b, c, d)) * (S_0(a, c) * tau(L, sh_0(a), sh_0(b))) for L in range(KK) for a in range(n_0()) for c in range(n_0()))
def Mg_0(b: Nat, a: Nat) -> Real:
    return Mh_0(b, a) - 2 * hw_0(a) * S_0(b, a) + (16 * hw_0(a) + sum(hw_0(c) * (2 * (2 * real(sh_0(c)) + 1) * S_0(c, c)) for c in range(n_0())) if b == a else 0)
C_0 = show(sum(cQ_0(a, c) * ((2 * real(sh_0(a)) + 1) * S_0(a, c)) for a in range(n_0()) for c in range(n_0())) - c0_0() ** 2 - show(
    sum(abs(G_0(L, a, b, c, d) - Z_0(2, L, a, b, c, d)) * (rece(sh_0(a), sh_0(b), sh_0(c), sh_0(d)) * 4) for L in range(KK) for a in range(n_0()) for b in range(n_0()) for c in range(n_0()) for d in range(n_0())) + sum(abs(-2 * Z_0(2, L, a, b, c, d)) * (rece(sh_0(a), sh_0(b), sh_0(c), sh_0(d)) * 4) for L in range(KK) for a in range(n_0()) for b in range(n_0()) for c in range(n_0()) for d in range(n_0()))
    + sum(abs(Q_0(L, a, b, c, d)) * (abs(S_0(a, c)) * (cone(L, sh_0(a), sh_0(b), sh_0(d)) * 4)) for L in range(KK) for a in range(n_0()) for b in range(n_0()) for c in range(n_0()) for d in range(n_0())) + sum(abs(G_0(L, a, b, c, d) + 3 * Z_0(2, L, a, b, c, d)) * (abs(S_0(a, c)) * (cone(L, sh_0(a), sh_0(b), sh_0(d)) * 4)) for L in range(KK) for a in range(n_0()) for b in range(n_0()) for c in range(n_0()) for d in range(n_0())))
    + sum(hw_0(a) * ((2 * real(sh_0(a)) + 1) * (2 * sum(S_0(b, a) ** 2 for b in range(n_0())) - 32 * S_0(a, a)) - sum(cme(sh_0(a), sh_0(b)) * 4 for b in range(n_0()))) for a in range(n_0())))
@table(M_0() + 1)
def ga_0(i: Nat) -> Real:
    return sum(gc_0(k) * g_0(k + 1) ** 2 if i < k + 1 else 0 for k in range(K_0()))
@table(M_0() + 1)
def gb_0(i: Nat) -> Real:
    return sum(gc_0(k) if i < k + 1 else 0 for k in range(K_0()))
@table(M_0() + 1)
def gm_0(i: Nat) -> Real:
    return ga_0(i) - gb_0(i) * (g_0(i) ** 2 + g_0(i + 1) ** 2) / 2
@table(M_0() + 1)
def ge_0(i: Nat) -> Real:
    return abs(gb_0(i)) * ((g_0(i + 1) ** 2 - g_0(i) ** 2) / 2) * g_0(i + 1)
@table(M_0() + 1)
def wl_0(i: Nat) -> Real:
    return vB(0, g_0(i), g_0(i + 1)) + (-U_0(i) if i < K_0() else -Ze(0) / g_0(i)) + (3 * ga_0(i) - max(5 * gb_0(i) * g_0(i) ** 2, 5 * gb_0(i) * g_0(i + 1) ** 2)) / 2
def lo_0(i: Nat) -> Nat: ...
def hi_0(i: Nat) -> Nat: ...
assert all(lo_0(i) <= 8192 * g_0(i) and 8192 * g_0(i + 1) <= hi_0(i) for i in range(M_0() + 1))
def sub_0_0() -> Nat: ...
def eps_0_0() -> Real: ...
def k_0_0() -> Nat: ...
def pt_0_0(i: Nat) -> Nat: ...
def X_0_0(i: Nat, j: Nat) -> Real: ...
N_0_0 = (K_0() - 1) * sub_0_0()
def ci_0_0(j: Nat) -> Nat:
    return j // sub_0_0() + 1
@table(N_0_0 + 1)
def x_0_0(j: Nat) -> Real:
    return g_0(ci_0_0(j)) + (g_0(ci_0_0(j) + 1) - g_0(ci_0_0(j))) * ((j % sub_0_0()) / sub_0_0())
def q_0_0(j: Nat) -> Real:
    return cq(Ze(0), 0, th_0(ci_0_0(j)), U_0(ci_0_0(j)), x_0_0(j), x_0_0(j + 1))
@table(N_0_0)
def a_0_0(j: Nat) -> Real:
    return ca(q_0_0(j), th_0(ci_0_0(j)), eps_0_0(), x_0_0(j), x_0_0(j + 1))
@table(N_0_0)
def b_0_0(j: Nat) -> Real:
    return cb(q_0_0(j), x_0_0(j), x_0_0(j + 1)) + sum(real(1000) if j == pt_0_0(cnt_0(0) + i) else real(0) for i in range(k_0_0()))
@table(N_0_0 + 1)
def s_0_0(j: Nat) -> Real:
    return -Ze(0) * x_0_0(0) ** 2 if j == 0 else a_0_0(j - 1) * (1 - a_0_0(j - 1) / (a_0_0(j - 1) + b_0_0(j - 1) + s_0_0(j - 1)))
@table(N_0_0 + 1, np_0())
def m_0_0(j: Nat, p: Nat) -> Real:
    return mom(0 + 2, al_0(p), x_0_0(j))
@table(N_0_0 + 1, cnt_0(0))
def J_0_0(j: Nat, i: Nat) -> Real:
    return sum(cf_0(off_0(0) + i, p) * m_0_0(j, p) for p in range(np_0()))
def F_0_0(i: Nat, j: Nat) -> Real:
    return J_0_0(j + 1, i) - J_0_0(j, i) if i < cnt_0(0) else real(1) if j == pt_0_0(i) else 0
@table(cnt_0(0) + k_0_0(), N_0_0 + 1)
def t_0_0(i: Nat, j: Nat) -> Real:
    return 0 if j == 0 else a_0_0(j - 1) / (a_0_0(j - 1) + b_0_0(j - 1) + s_0_0(j - 1)) * (t_0_0(i, j - 1) + F_0_0(i, j - 1))
@table(cnt_0(0) + k_0_0(), cnt_0(0) + k_0_0())
def C_0_0(p: Nat, q: Nat) -> Real:
    return sum((t_0_0(p, j) + F_0_0(p, j)) * (t_0_0(q, j) + F_0_0(q, j)) / (a_0_0(j) + b_0_0(j) + s_0_0(j)) for j in range(N_0_0)) + t_0_0(p, N_0_0) * t_0_0(q, N_0_0) / s_0_0(N_0_0) + eps_0_0() * ((S_0(off_0(0) + p, off_0(0) + q) if q < cnt_0(0) else 0) if p < cnt_0(0) else 0)
assert (0 < eps_0_0() and 0 < x_0_0(0) and 0 < th_0(0) and x_0_0(0) * (2 * Ze(0) ** 2 / th_0(0) - U_0(0) + 1 / eps_0_0()) <= Ze(0) and x_0_0(N_0_0) == g_0(K_0()) and 0 < s_0_0(N_0_0)
    and 0 < M_0() and x_0_0(0) <= g_0(1) and all(ci_0_0(j) < M_0() and g_0(ci_0_0(j)) <= x_0_0(j) and x_0_0(j + 1) <= g_0(ci_0_0(j) + 1) for j in range(N_0_0))
    and all(0 < x_0_0(j) and x_0_0(j) < x_0_0(j + 1) and 0 <= th_0(ci_0_0(j)) and 0 <= a_0_0(j) and 0 < a_0_0(j) + b_0_0(j) + s_0_0(j) for j in range(N_0_0))
    and all(pt_0_0(cnt_0(0) + i) < N_0_0 for i in range(k_0_0())) and all(sh_0(off_0(0) + i) == 0 for i in range(cnt_0(0)))
    and psd(cnt_0(0) + k_0_0(), lambda p, q: (2 * X_0_0(p, q) - sum(X_0_0(i, p) * C_0_0(i, j) * X_0_0(j, q) for i in range(cnt_0(0) + k_0_0()) for j in range(cnt_0(0) + k_0_0())))
        + ((Mg_0(off_0(0) + p, off_0(0) + q) if q < cnt_0(0) else 0) if p < cnt_0(0) else 0) - ((0 if p < cnt_0(0) else real(1000)) if p == q else 0)))
# Left out here: 946 repetitive lines, which define sub_0_1, eps_0_1, k_0_1, pt_0_1, X_0_1, ci_0_1, x_0_1, q_0_1, a_0_1, b_0_1, s_0_1, m_0_1 and more.

def tz(i0: Nat, i1: Nat, i2: Nat) -> Real:
    return 1 - (th_0(i0) if i0 < K_0() else 0) - (th_1(i1) if i1 < K_1() else 0) - (th_2(i2) if i2 < K_2() else 0)
def gz(i0: Nat, i1: Nat, i2: Nat) -> Real:
    t = gm_0(i0) + gm_1(i1) + gm_2(i2)
    return sqrt(max(t * gm_0(i0) * g_0(i0) ** 2, t * gm_0(i0) * g_0(i0 + 1) ** 2) + max(t * gm_1(i1) * g_1(i1) ** 2, t * gm_1(i1) * g_1(i1 + 1) ** 2) + max(t * gm_2(i2) * g_2(i2) ** 2, t * gm_2(i2) * g_2(i2 + 1) ** 2)
        - gm_0(i0) * gm_1(i1) * 8.149 ** 2 - gm_0(i0) * gm_2(i2) * 4.413 ** 2 - gm_1(i1) * gm_2(i2) * 3.736 ** 2) + ge_0(i0) + ge_1(i1) + ge_2(i2)
assert all(((i0 < M_0() and 1000 * hi_0(i0) + 4413 * 8192 < 1000 * lo_2(i2)) or (i2 < M_2() and 1000 * hi_2(i2) + 4413 * 8192 < 1000 * lo_0(i0)) or (i0 < M_0() and i2 < M_2() and 1000 * (hi_0(i0) + hi_2(i2)) < 4413 * 8192)) or all(
    (i2 < M_2() and 8149 * (hi_2(i2) * hi_2(i2)) + 9016230378575 < 4413 * (lo_1(i1) * lo_1(i1)) + 3736 * (lo_0(i0) * lo_0(i0)))
    or (i0 < M_0() and i1 < M_1() and 4413 * (hi_1(i1) * hi_1(i1)) + 3736 * (hi_0(i0) * hi_0(i0)) < 8149 * (lo_2(i2) * lo_2(i2)) + 9016230378574)
    or ((i1 < M_1() and 1000 * hi_1(i1) + 3736 * 8192 < 1000 * lo_2(i2)) or (i2 < M_2() and 1000 * hi_2(i2) + 3736 * 8192 < 1000 * lo_1(i1)) or (i1 < M_1() and i2 < M_2() and 1000 * (hi_1(i1) + hi_2(i2)) < 3736 * 8192))
    or (0 < tz(i0, i1, i2) and gz(i0, i1, i2) ** 2 <= 2 * tz(i0, i1, i2) * (wl_0(i0) + wl_1(i1) + wl_2(i2) - chem()))
    for i1 in range(M_1() + 1)) for i0 in range(M_0() + 1) for i2 in range(M_2() + 1))
assert g_0(K_0()) + g_1(K_1()) < 8.149
QQ = sum(rq(A, j) * soft(1 / sqrt(rv(A, j) + rv(B, k)), abs(Zp(A) - Zp(B))) * rq(B, k) for A in range(3) for j in range(4) for B in range(3) for k in range(4))
Elow = show(C_0 + C_1 + C_2 + 15 * chem() - 15 * (1 / sqrt(2 * pi * wK)) - QQ / 2 - 105 * dK() + (3 / 3.736 + 33 / 8.149 + 11 / 4.413))

def uN() -> Nat: ...
def uV() -> Nat: ...
def ua(p: Nat) -> Real: ...
def ux(p: Nat, k: Nat) -> Real: ...
def uC(i: Nat, p: Nat) -> Real: ...
def ut(i: Nat, j: Nat, a: Nat, b: Nat) -> Real: ...
def uP() -> Nat: ...
def u1(P: Nat) -> Nat: ...
def u2(P: Nat) -> Nat: ...
def upi(p: Nat, q: Nat) -> Nat: ...
uM = 7 + uV()
assert all(0 < ua(p) for p in range(uN()))
assert all((u1(upi(p, q)) == p and u2(upi(p, q)) == q) or (u1(upi(p, q)) == q and u2(upi(p, q)) == p) for p in range(uN()) for q in range(uN()))
def b0(x: Real) -> Real:
    return boys(0, x) if x < 0.000000001234 else sqrt(pi) / 2 * erf(sqrt(x)) / sqrt(x)
@table(uN(), uN())
def uS(p: Nat, q: Nat) -> Real:
    return prod(qm_overlap(ua(p), ux(p, k), 0, ua(q), ux(q, k), 0) for k in range(3))
@table(uN(), uN())
def uK(p: Nat, q: Nat) -> Real:
    return prod(qm_product(ua(p), ux(p, k), 0, ua(q), ux(q, k), 0, 0) for k in range(3))
@table(uN(), uN(), 3)
def uc(p: Nat, q: Nat, k: Nat) -> Real:
    return (ua(p) * ux(p, k) + ua(q) * ux(q, k)) / (ua(p) + ua(q))
def un(p: Nat, q: Nat, z: Real) -> Real:
    return 2 * pi / (ua(p) + ua(q)) * (uK(p, q) * boys(0, (ua(p) + ua(q)) * (uc(p, q, 0) ** 2 + uc(p, q, 1) ** 2 + (uc(p, q, 2) - z) ** 2)))
@table(uN(), uN())
def uh(p: Nat, q: Nat) -> Real:
    return sum(prod(qm_slopes(ua(p), ux(p, j), 0, ua(q), ux(q, j), 0) if j == k else qm_overlap(ua(p), ux(p, j), 0, ua(q), ux(q, j), 0) for j in range(3)) / 2 for k in range(3)) - (3 * un(p, q, -6.225) + un(p, q, -2.489) + 11 * un(p, q, 1.924))
def ue(p: Nat, q: Nat, r: Nat, s: Nat) -> Real:
    a = ua(p) + ua(q)
    b = ua(r) + ua(s)
    return 2 * pi ** 2 * sqrt(pi / (a + b)) / (a * b) * (uK(p, q) * uK(r, s) * b0(a * b / (a + b) * sum((uc(p, q, k) - uc(r, s, k)) ** 2 for k in range(3))))
@table(uP(), uP())
def uE(P: Nat, Q: Nat) -> Real:
    return ue(u1(P), u2(P), u1(Q), u2(Q)) if P <= Q else 0
@table(uM, uM)
def uW(i: Nat, j: Nat) -> Real:
    return sum(uC(j, p) * sum(uS(p, q) * uC(i, q) for q in range(uN())) for p in range(uN())) - sum(uW(k, j) * uW(k, i) / uW(k, k) for k in range(i))
@table(uM, uN())
def uU(i: Nat, p: Nat) -> Real:
    return (uC(i, p) - sum(uW(k, i) / sqrt(uW(k, k)) * uU(k, p) for k in range(i))) / sqrt(uW(i, i))
assert all(0 < uW(i, i) for i in range(uM))
@table(uP(), uM, uN())
def uT1(P: Nat, l: Nat, r: Nat) -> Real:
    return sum(uU(l, s) * (uE(P, upi(r, s)) if P <= upi(r, s) else uE(upi(r, s), P)) for s in range(uN()))
@table(uP(), uM, uM)
def uT2(P: Nat, l: Nat, k: Nat) -> Real:
    return sum(uU(k, r) * uT1(P, l, r) for r in range(uN()))
@table(uM, uM, uM, uN())
def uT3(l: Nat, k: Nat, j: Nat, p: Nat) -> Real:
    return sum(uU(j, q) * uT2(upi(p, q), l, k) for q in range(uN()))
@table(uM, uM, uM, uM)
def ug(l: Nat, k: Nat, j: Nat, i: Nat) -> Real:
    return sum(uU(i, p) * uT3(l, k, j, p) for p in range(uN()))
def ut0(a: Nat, b: Nat, i: Nat, j: Nat) -> Real:
    return ut(i // 2, j // 2, a // 2, b // 2) if a % 2 == i % 2 and b % 2 == j % 2 else 0
@table(2 * uV(), 2 * uV(), 14, 14)
def uT(a: Nat, b: Nat, i: Nat, j: Nat) -> Real:
    return ut0(a, b, i, j) - ut0(b, a, i, j) - ut0(a, b, j, i) + ut0(b, a, j, i)
def uD(a: Nat, b: Nat, c: Nat, d: Nat) -> Real:
    return sum(uT(a, b, i, j) * uT(c, d, i, j) for i in range(14) for j in range(14))
unn = 1 + 4 * sum(uD(a, b, a, b) for a in range(2 * uV()) for b in range(2 * uV()))
@table(2 * uV(), 2 * uV())
def uvv(a: Nat, c: Nat) -> Real:
    return 8 * sum(uD(a, b, c, b) for b in range(2 * uV()))
def uX(a: Nat, i: Nat, c: Nat, j: Nat) -> Real:
    return sum(uT(a, b, i, k) * uT(c, b, j, k) for b in range(2 * uV()) for k in range(14))
@table(14, 14)
def uoo(i: Nat, j: Nat) -> Real:
    return 8 * sum(uX(a, i, a, j) for a in range(2 * uV()))
def kd(i: Nat, j: Nat) -> Real:
    return 1 if i == j else 0
def uvo(a: Nat, i: Nat, c: Nat, j: Nat) -> Real:
    return kd(i, j) * uvv(a, c) - 16 * uX(a, j, c, i)
def uG1(p: Nat, q: Nat) -> Real:
    return (kd(p, q) * unn - uoo(q, p) if q < 14 else 0) if p < 14 else 0 if q < 14 else uvv(p - 14, q - 14)
def uo4(p: Nat, r: Nat, q: Nat, s: Nat) -> Real:
    return (kd(p, q) * kd(r, s) - kd(p, s) * kd(r, q)) * unn - kd(p, q) * uoo(s, r) - kd(r, s) * uoo(q, p) + kd(p, s) * uoo(q, r) + kd(r, q) * uoo(s, p) + 8 * sum(uT(a, b, s, q) * uT(a, b, r, p) for a in range(2 * uV()) for b in range(2 * uV()))
def uG3(a: Nat, i: Nat, q: Nat, s: Nat) -> Real:
    return (0 if s < 14 else -uvo(a, i, s - 14, q)) if q < 14 else uvo(a, i, q - 14, s) if s < 14 else 0
def uG2(p: Nat, r: Nat, q: Nat, s: Nat) -> Real:
    return (((uo4(p, r, q, s) if s < 14 else 0) if q < 14 else 0 if s < 14 else 4 * uT(q - 14, s - 14, r, p)) if r < 14 else -uG3(r - 14, p, q, s)) if p < 14 else (
        uG3(p - 14, r, q, s) if r < 14 else (4 * uT(p - 14, r - 14, s, q) if s < 14 else 0) if q < 14 else 0 if s < 14 else 8 * uD(p - 14, r - 14, q - 14, s - 14))
assert 0 < unn
Eup = show(3 / 3.736 + 33 / 8.149 + 11 / 4.413 + (sum(sum(uU(p // 2, x) * uh(x, y) * uU(q // 2, y) for x in range(uN()) for y in range(uN())) * uG1(p, q) if p % 2 == q % 2 else 0 for p in range(2 * uM) for q in range(2 * uM))
    + sum(ug(s // 2, r // 2, q // 2, p // 2) * uG2(p, r, q, s) if p % 2 == q % 2 and r % 2 == s % 2 else 0 for p in range(2 * uM) for q in range(2 * uM) for r in range(2 * uM) for s in range(2 * uM)) / 2) / unn)

assert Eup - Elow < 2.0197
```

The certificate's arrays, by value or by size: mK = 0.38; dK = 0.0003; oc: 43; ot: 43; NT = 43; NO = 625000; M_0 = 3550; K_0 = 1431; g_0: 3552; gc_0: 1431; lo_0: 3551; hi_0: 3551; M_1 = 3394; K_1 = 1095; g_1: 3396; gc_1: 1095; lo_1: 3395; hi_1: 3395; M_2 = 3262; K_2 = 843; g_2: 3264; gc_2: 843; lo_2: 3263; hi_2: 3263; th_0: 1431; U_0: 1431; th_1: 1095; U_1: 1095; th_2: 843; U_2: 843; chem = -0.10839844424689862; rq: 3 × 4; rv: 3 × 4; uN = 90; uV = 40; ua: 90; ux: 90 × 3; uC: 47 × 90; ut: 7 × 7 × 40 × 40; uP = 4095; u1: 4095; u2: 4095; upi: 90 × 90; cgd: 7 × 7 × 13 × 26 × 13 × 13; sj: 7 × 7 × 7 × 7 × 13 × 13; cz: 7; sub_0_0 = 512; eps_0_0 = 2e-06; k_0_0 = 6; pt_0_0 = [0, 0, 0, 0, 0, 0, 0, 0, 0, 244435, 327538, 409412, 564003, 708583, 732159]; X_0_0: 15 × 15; sub_0_1 = 512; eps_0_1 = 3e-06; k_0_1 = 5; pt_0_1 = [0, 0, 0, 0, 0, 0, 0, 0, 320161, 407845, 571605, 714630, 732159]; X_0_1: 13 × 13; sub_0_2 = 64; eps_0_2 = 0.0001; k_0_2 = 4; pt_0_2 = [0, 0, 0, 0, 0, 0, 0, 48571, 71795, 89951, 91519]; X_0_2: 11 × 11; sub_0_3 = 64; eps_0_3 = 0.0001; k_0_3 = 2; pt_0_3 = [0, 0, 0, 0, 0, 0, 73507, 91519]; X_0_3: 8 × 8; sub_0_4 = 64; eps_0_4 = 0.0001; k_0_4 = 2; pt_0_4 = [0, 0, 0, 0, 0, 85844, 91519]; X_0_4: 7 × 7; sub_0_5 = 64; eps_0_5 = 0.0001; k_0_5 = 2; pt_0_5 = [0, 0, 0, 0, 90361, 91519]; X_0_5: 6 × 6; sub_0_6 = 64; eps_0_6 = 0.0001; k_0_6 = 1; pt_0_6 = [0, 0, 0, 91519]; ….

The calls to `show` printed:

```text
[9.507153754906973340752473e-10 +/- 1.04e-31]
[-136.2684869350851980478199 +/- 2.45e-23]
[2.689124949245378398322914e-11 +/- 2.40e-33]
[-5.261120432075232417292460 +/- 2.79e-25]
0
[-0.3861430711960721494695855 +/- 1.36e-26]
[-172.1077159744591293265036 +/- 4.56e-23]
[-170.0881224857053599291239 +/- 6.36e-20]
```

## Proof

Comments that start with `-->` or `/->` are Lean's own output: what is new in the first goal and its hypotheses before the next tactic, apart from very long entries. In them, … is a subterm that hasn't changed since that goal or hypothesis was last shown.

```lean
-- Left out here: 1364 repetitive declarations (Config, unit, unitOf, …, Facts).
section
noncomputable section
open Finset Real QM Numerics
def YY (l m : ℕ) (x : Space) : ℝ := solidHarmonic l (m-l) x
def mon (e : ℕ → ℕ) (x : Space) : ℝ := x 0^e 0*x 1^e 1*x 2^e 2
abbrev YI := (_ : ℕ) × (_ : ℕ) × ℕ × ℕ
def yT (l m : ℕ) : Finset YI := (range ((l-am l m)/2+1)).sigma fun i => (range (i+1)).sigma fun u => range (u+1) ×ˢ range (am l m+1)
def yC (l m : ℕ) (p : YI) := yc l m p.1 p.2.1 p.2.2.1 p.2.2.2
def yE (l m : ℕ) (p : YI) := ye l m p.1 p.2.1 p.2.2.1 p.2.2.2
lemma gs {t : ℝ} (ht : 0≤t) : Slow fun x : Space => exp (-t*‖x‖^2) :=
  Slow.of_bounded (by fun_prop) 1 fun x => by simp; positivity
lemma gw {t : ℝ} (ht : 0≤t) : Weight fun x : Space => exp (-t*‖x‖^2) := (gs ht).weight
lemma yE_deg {l m p} (hm : m<2*l+1) (h : p ∈ yT l m) : yE l m p 0+yE l m p 1+yE l m p 2=l := by
  simp [yT,yE,ye,am] at *; /-> hm : m ≤ 2 * l;  h : p.fst ≤ (l - (m - l + (l - m))) / 2 ∧ p.snd.fst ≤ p.fst ∧ p.snd.snd.1 ≤ p.snd.fst ∧ p.snd.snd.2 ≤ m - l + (l - m)  ⊢ 2 * p.snd.snd.1 + (m - l + (l - m) - p.snd.snd.2) + (2 * (p.snd.fst - p.snd.snd.1) + p.snd.snd.2) + (l - (m - l + (l - m)) - 2 * p.fst + 2 * (p.fst - p.snd.fst)) = l -/ omega
lemma leg_eq (m j : ℕ) (hj : j<7) (z s : ℝ) : legendreFactor m z s j = ∑ i ∈ range (j/2+1), lc m j i * z^(j-2*i)*s^i := by
  interval_cases j <;> simp [legendreFactor, lc, sum_range_succ] <;> ring
lemma cis_eq (l m k : ℕ) (x y : ℝ) : ((if l≤ m then 1 else -Complex.I)*(x+y*Complex.I)^k).re = ∑ w ∈ range (k+1), k.choose w*cis l m w*x^(k-w)*y^w := by
  rw [add_comm, add_pow, mul_sum, Complex.re_sum]
  --> ⊢ ∑ i ∈ range (k + 1), ((if l ≤ m then 1 else -Complex.I) * ((↑y * Complex.I) ^ i * ↑x ^ (k - i) * ↑(k.choose i))).re = …
  refine sum_congr rfl fun w _ => ?_
  --> w : ℕ;  x✝ : w ∈ range (k + 1)
  --> ⊢ ((if l ≤ m then 1 else -Complex.I) * ((↑y * Complex.I) ^ w * ↑x ^ (k - w) * ↑(k.choose w))).re = …
  rw [mul_pow, Complex.I_pow_eq_pow_mod, ← Complex.ofReal_pow, ← Complex.ofReal_pow, cis]
  --> ⊢ ((if l ≤ m then 1 else -Complex.I) * (↑(y ^ w) * Complex.I ^ (w % 4) * ↑(x ^ (k - w)) * ↑(k.choose w))).re = (↑(k.choose w) * if l ≤ m then if w % 4 = 0 then 1 else if w % 4 = 2 then -1 else 0 else if w % 4 = 1 then 1 else if w % 4 = 3 then -1 else 0) * x ^ (k - w) * y ^ w
  have := Nat.mod_lt w (show 0<4 by simp)
  --> this : w % 4 < 4
  generalize w%4=r at *; generalize y^w=Y; generalize x^(k-w)=X
  --> r : ℕ;  this : r < 4;  Y X : ℝ
  --> ⊢ ((if l ≤ m then 1 else -Complex.I) * (↑Y * Complex.I ^ r * ↑X * ↑(k.choose w))).re = (↑(k.choose w) * if l ≤ m then if r = 0 then 1 else if r = 2 then -1 else 0 else if r = 1 then 1 else if r = 3 then -1 else 0) * X * Y
  by_cases h : l≤ m <;> interval_cases r <;> simp [h, pow_succ] <;> ring
lemma YY_eq {l m : ℕ} (hl : l<LN) (hm : m<2*l+1) (x : Space) : YY l m x = ∑ p ∈ yT l m, yC l m p*mon (yE l m p) x := by
  have a : ((m:ℤ)-l).natAbs=am l m := by unfold am; /-> ⊢ (↑m - ↑l).natAbs = m - l + (l - m) -/ omega
  have : YY l m x = ynorm l m * (legendreFactor (am l m) (x 2) (‖x‖^2) (l-am l m) * ((if l≤ m then 1 else -Complex.I)*(x 0+x 1*Complex.I)^am l m).re) := by
    simp only [YY, solidHarmonic, a, ynorm, sub_eq_zero, sub_nonneg, Nat.cast_inj, Nat.cast_le]
  rw [this, cis_eq, leg_eq _ _ (by unfold LN at hl; omega), EuclideanSpace.real_norm_sq_eq, Fin.sum_univ_three, mul_comm (∑ _ ∈ _, _), ← mul_assoc]
  --> ⊢ (ynorm l m * ∑ w ∈ range (am l m + 1), ↑((am l m).choose w) * cis l m w * x.ofLp 0 ^ (am l m - w) * x.ofLp 1 ^ w) * ∑ x_1 ∈ range ((l - am l m) / 2 + 1), lc (am l m) (l - am l m) x_1 * x.ofLp 2 ^ (l - am l m - 2 * x_1) * (x.ofLp 0 ^ 2 + x.ofLp 1 ^ 2 + x.ofLp 2 ^ 2) ^ x_1 = …
  simp only [yT, sum_sigma, sum_product, add_pow, sum_mul, mul_sum]
  refine sum_congr rfl fun i _ => sum_congr rfl fun u _ => sum_congr rfl fun v _ => sum_congr rfl fun w _ => ?_
  --> i : ℕ;  x✝³ : i ∈ range ((l - am l m) / 2 + 1);  u : ℕ;  x✝² : u ∈ range (i + 1);  v : ℕ
  --> x✝¹ : v ∈ range (u + 1);  w : ℕ;  x✝ : w ∈ range (am l m + 1)
  --> ⊢ ynorm l m * (… * x.ofLp 1 ^ w) * (lc (am l m) (l - am l m) i * x.ofLp 2 ^ (l - am l m - 2 * i) * ((x.ofLp 0 ^ 2) ^ v * (x.ofLp 1 ^ 2) ^ (u - v) * ↑(u.choose v) * (x.ofLp 2 ^ 2) ^ (i - u) * ↑(i.choose u))) = yC l m ⟨i, ⟨u, (v, w)⟩⟩ * mon (yE l m ⟨i, ⟨u, (v, w)⟩⟩) x
  simp [yC,yc,mon,yE,ye]; /-> ⊢ … = ynorm l m * lc (am l m) (l - am l m) i * ↑(i.choose u) * ↑(u.choose v) * ↑((am l m).choose w) * cis l m w * (x.ofLp 0 ^ (2 * v + (am l m - w)) * x.ofLp 1 ^ (2 * (u - v) + w) * x.ofLp 2 ^ (l - am l m - 2 * i + 2 * (i - u))) -/ ring
end
end

-- Module Red
section
noncomputable section
open Finset Real QM Numerics
abbrev N2 := ℕ × ℕ
abbrev T4 := N2 → N2 → N2 → N2 → ℝ
abbrev R5 := ℕ → ℕ → ℕ → ℕ → ℕ → ℝ
abbrev ms (l : ℕ) := range (2*l+1)
macro "sc" : tactic => `(tactic| repeat' (refine Finset.sum_congr rfl fun _ _ => ?_))
lemma zmul (x y : ℝ) : (if x=0 then 0 else x*y)=x*y := by split_ifs <;> simp [*]
def cp (a b L M : ℕ) (T : ℕ → ℕ → ℝ) := ∑ m ∈ ms a, ∑ n ∈ ms b, cg a b L M m n*T m n
def red (l : ℕ → ℕ) (T : T4) : R5 := fun L a b c d => ∑ M ∈ ms L, cp (l a) (l b) L M fun m n => cp (l c) (l d) L M fun o p => T (a,m) (b,n) (c,o) (d,p)
lemma cp_sum {ι} (s : Finset ι) (a b L M) (T : ι → ℕ → ℕ → ℝ) : cp a b L M (fun m n => ∑ i ∈ s, T i m n)=∑ i ∈ s, cp a b L M (T i) := by
  simp only [cp,mul_sum]; /-> ⊢ ∑ x ∈ ms a, ∑ x_1 ∈ ms b, ∑ i ∈ s, cg a b L M x x_1 * T i x x_1 = ∑ i ∈ s, ∑ m ∈ ms a, ∑ n ∈ ms b, cg a b L M m n * T i m n -/ exact sum_comm_cycle
lemma cp_mul (a b L M) (c : ℝ) (T : ℕ → ℕ → ℝ) : cp a b L M (fun m n => c*T m n)=c*cp a b L M T := by
  simp only [cp,mul_sum,mul_left_comm]
lemma cp_mul' (a b L M) (c : ℝ) (T : ℕ → ℕ → ℝ) : cp a b L M (fun m n => T m n*c)=cp a b L M T*c := by
  simp only [cp,sum_mul,mul_assoc]
lemma cp_add (a b L M) (S T : ℕ → ℕ → ℝ) : cp a b L M (fun m n => S m n+T m n)=cp a b L M S+cp a b L M T := by
  simp only [cp,mul_add,sum_add_distrib]
lemma cp_congr {a b L M} {S T : ℕ → ℕ → ℝ} (h : ∀ m<2*a+1, ∀ n<2*b+1, S m n=T m n) : cp a b L M S=cp a b L M T :=
  sum_congr rfl fun m hm => sum_congr rfl fun n hn => by rw [h m (mem_range.1 hm) n (mem_range.1 hn)]
lemma cp_swap (F : Ang.Facts) {a b L M} (ha : a<LN) (hb : b<LN) (hL : L<KK) (hM : M ∈ ms L) (T : ℕ → ℕ → ℝ) : cp a b L M T=sg L a b*cp b a L M fun n m => T m n := by
  unfold cp; rw [sum_comm]; simp only [mul_sum]
  --> ⊢ ∑ y ∈ ms b, ∑ x ∈ ms a, cg a b L M x y * T x y = ∑ x ∈ ms b, ∑ i ∈ ms a, sg L a b * (cg b a L M x i * T i x)
  exact sum_congr rfl fun n hn => sum_congr rfl fun m hm => by rw [F.1 a ha b hb L hL M (mem_range.1 hM) m (mem_range.1 hm) n (mem_range.1 hn)]; /-> n : ℕ;  hn : n ∈ ms b;  m : ℕ;  hm : m ∈ ms a  ⊢ sg L a b * cg b a L M n m * T m n = sg L a b * (cg b a L M n m * T m n) -/ ring
lemma red_pw (l T L a b c d) : red l T L a b c d=∑ m ∈ ms (l a), ∑ n ∈ ms (l b), ∑ o ∈ ms (l c), ∑ p ∈ ms (l d), pw L (l a) (l b) (l c) (l d) m n o p*T (a,m) (b,n) (c,o) (d,p) := by
  simp only [red,cp,pw,zmul,mul_sum,sum_mul,mul_assoc]
  --> ⊢ ∑ M ∈ ms L, ∑ x ∈ ms (l a), ∑ x_1 ∈ ms (l b), ∑ x_2 ∈ ms (l c), ∑ i ∈ ms (l d), cg (l a) (l b) L M x x_1 * (cg (l c) (l d) L M x_2 i * T (a, x) (b, x_1) (c, x_2) (d, i)) = ∑ x ∈ ms (l a), ∑ x_1 ∈ ms (l b), ∑ x_2 ∈ ms (l c), ∑ x_3 ∈ ms (l d), ∑ x_4 ∈ range (2 * L + 1), cg (l a) (l b) L x_4 x x_1 * (cg (l c) (l d) L x_4 x_2 x_3 * T (a, x) (b, x_1) (c, x_2) (d, x_3))
  iterate 4 (rw [sum_comm]; try refine sum_congr rfl fun _ _ => ?_)
def s4 (n : ℕ) (F : ℕ → ℕ → ℕ → ℕ → ℝ) := ∑ a ∈ range n, ∑ b ∈ range n, ∑ c ∈ range n, ∑ d ∈ range n, F a b c d
def s5 (n : ℕ) (F : R5) := ∑ L ∈ range KK, s4 n (F L)
def dt (n : ℕ) (Z E : R5) := s5 n fun L a b c d => Z L a b c d*E L a b c d
lemma s5_le {n} {F G : R5} (h : ∀ L<KK, ∀ a<n, ∀ b<n, ∀ c<n, ∀ d<n, F L a b c d≤G L a b c d) : s5 n F≤ s5 n G := by
  unfold s5 s4; gcongr; /-> L : ℕ;  a✝⁴ : L ∈ range KK;  a : ℕ;  a✝³ : a ∈ range n;  b : ℕ;  a✝² : b ∈ range n;  c : ℕ;  a✝¹ : c ∈ range n;  d : ℕ;  a✝ : d ∈ range n  ⊢ F L a b c d ≤ G L a b c d -/ apply h <;> exact mem_range.1 ‹_›
lemma s5_congr {n} {F G : R5} (h : ∀ L<KK, ∀ a<n, ∀ b<n, ∀ c<n, ∀ d<n, F L a b c d=G L a b c d) : s5 n F=s5 n G := by
  unfold s5 s4; sc; /-> x✝⁸ : x✝⁹ ∈ range KK;  x✝⁶ : x✝⁷ ∈ range n;  x✝⁴ : x✝⁵ ∈ range n;  x✝² : x✝³ ∈ range n;  x✝ : x✝¹ ∈ range n  ⊢ F x✝⁹ x✝⁷ x✝⁵ x✝³ x✝¹ = G x✝⁹ x✝⁷ x✝⁵ x✝³ x✝¹ -/ apply h <;> exact mem_range.1 ‹_›
lemma dt_add (n Z Y E) : dt n (Z+Y) E=dt n Z E+dt n Y E := by simp only [dt,s5,s4,Pi.add_apply,add_mul,sum_add_distrib]
lemma dt_smul (n) (c : ℝ) (Z E) : dt n (c•Z) E=c*dt n Z E := by simp only [dt,s5,s4,Pi.smul_apply,smul_eq_mul,mul_sum,mul_assoc]
lemma dt_sub (n Z Y E) : dt n (Z-Y) E=dt n Z E-dt n Y E := by simp only [dt,s5,s4,Pi.sub_apply,sub_mul,sum_sub_distrib]
lemma dt_comm (n Z E) : dt n Z E=dt n E Z := by simp only [dt,mul_comm]
lemma dt_add' (n Z Y E) : dt n E (Z+Y)=dt n E Z+dt n E Y := by simp only [dt_comm n E,dt_add]
lemma dt_sub' (n Z Y E) : dt n E (Z-Y)=dt n E Z-dt n E Y := by simp only [dt_comm n E,dt_sub]
lemma dt_smul' (n) (c : ℝ) (Z E) : dt n E (c•Z)=c*dt n E Z := by simp only [dt_comm n E,dt_smul]
lemma red_add (l S T) : red l (S+T)=red l S+red l T := by funext L a b c d; /-> L a b c d : ℕ  ⊢ red l (S + T) L a b c d = (red l S + red l T) L a b c d -/ simp only [red,Pi.add_apply,cp_add,sum_add_distrib]
lemma red_sub (l S T) : red l (S-T)=red l S-red l T := by rw [eq_sub_iff_add_eq, ← red_add, sub_add_cancel]
lemma red_smul (l) (c : ℝ) (T) : red l (c•T)=c•red l T := by funext L a b c d; /-> L a b c d : ℕ  ⊢ red l (c✝ • T) L a b c d = (c✝ • red l T) L a b c d -/ simp only [red,Pi.smul_apply,smul_eq_mul,cp_mul,mul_sum]
def swR (l : ℕ → ℕ) (Z : R5) : R5 := fun L a b c d => sg L (l c) (l d)*Z L a b d c
def swL (l : ℕ → ℕ) (Z : R5) : R5 := fun L a b c d => sg L (l a) (l b)*Z L b a c d
def xR (T : T4) : T4 := fun p q r s => T p q s r
def xL (T : T4) : T4 := fun p q r s => T q p r s
def xG (T : T4) : T4 := fun p q r s => T q r p s
def rcT (l : ℕ → ℕ) (Z : R5) : R5 := fun J b c a d => ∑ K ∈ range KK, sj (l a) (l b) (l c) (l d) K J*Z K a b c d
def dl (S : ℕ → ℕ → ℝ) (p r : N2) : ℝ := if p.2=r.2 then S p.1 r.1 else 0
def Dd (S : ℕ → ℕ → ℝ) (h : N2 → N2 → ℝ) : T4 := fun p q r s => dl S p r*h q s
def tr1 (l : ℕ → ℕ) (h : N2 → N2 → ℝ) (b d : ℕ) := if l b=l d then ∑ m ∈ ms (l b), h (b,m) (d,m) else 0
def con (n : ℕ) (l : ℕ → ℕ) (S : ℕ → ℕ → ℝ) (Z : R5) (b d : ℕ) := ∑ L ∈ range KK, ∑ a ∈ range n, ∑ c ∈ range n, Z L a b c d*(S a c*tau L (l a) (l b))
def d2 (n : ℕ) (M g : ℕ → ℕ → ℝ) := ∑ b ∈ range n, ∑ d ∈ range n, M b d*g b d
def erR (n : ℕ) (l : ℕ → ℕ) (Z : R5) := s5 n fun L a b c d => |Z L a b c d| *(rece (l a) (l b) (l c) (l d)*4)
def erC (n : ℕ) (l : ℕ → ℕ) (S : ℕ → ℕ → ℝ) (Z : R5) := s5 n fun L a b c d => |Z L a b c d| *(|S a c| *(cone L (l a) (l b) (l d)*4))
lemma sg_comm (L a b) : sg L a b=sg L b a := by simp only [sg,add_comm a]
lemma dt_err {n} (Z E E' e : R5) (h : ∀ L<KK, ∀ a<n, ∀ b<n, ∀ c<n, ∀ d<n, |E L a b c d-E' L a b c d| ≤ e L a b c d) : dt n Z E-dt n Z E' ≤ s5 n fun L a b c d => |Z L a b c d| *e L a b c d := by
  rw [← dt_sub']; apply s5_le; intros; refine (le_abs_self _).trans ?_; rw [abs_mul]; gcongr; /-> a✝⁵ : L✝ < KK;  a✝³ : a✝⁴ < n;  a✝² : b✝ < n;  a✝¹ : c✝ < n;  a✝ : d✝ < n  ⊢ |(E - E') L✝ a✝⁴ b✝ c✝ d✝| ≤ e L✝ a✝⁴ b✝ c✝ d✝ -/ apply h <;> assumption
lemma abs_ss {s : Finset ℕ} {f g : ℕ → ℝ} (h : ∀ i ∈ s, |f i| ≤ g i*4) : |∑ i ∈ s, f i| ≤ (∑ i ∈ s, g i)*4 := by
  rw [sum_mul]; /-> ⊢ |∑ i ∈ s, f i| ≤ ∑ i ∈ s, g i * 4 -/ exact (abs_sum_le_sum_abs _ _).trans (sum_le_sum h)
section
variable {n : ℕ} {l : ℕ → ℕ}
lemma dt_xR (F : Ang.Facts) (hl : ∀ a<n, l a<LN) (Z T) : dt n (swR l Z) (red l T)=dt n Z (red l (xR T)) := by
  unfold dt s5 s4
  --> ⊢ ∑ L ∈ range KK, ∑ a ∈ range n, ∑ b ∈ range n, ∑ c ∈ range n, ∑ d ∈ range n, (fun L a b c d => swR l Z L a b c d * red l T L a b c d) L a b c d = ∑ L ∈ range KK, ∑ a ∈ range n, ∑ b ∈ range n, ∑ c ∈ range n, ∑ d ∈ range n, (fun L a b c d => Z L a b c d * red l (xR T) L a b c d) L a b c d
  refine sum_congr rfl fun L hL => sum_congr rfl fun a _ => sum_congr rfl fun b _ => Eq.trans sum_comm <| sum_congr rfl fun c hc => sum_congr rfl fun d hd => ?_
  --> L : ℕ;  hL : L ∈ range KK;  a : ℕ;  x✝¹ : a ∈ range n;  b : ℕ;  x✝ : b ∈ range n;  c : ℕ
  --> hc : c ∈ range n;  d : ℕ;  hd : d ∈ range n  ⊢ … L a b d c = …
  simp only [red,mul_sum,swR,xR]; refine sum_congr rfl fun M hM => ?_
  --> M : ℕ;  hM : M ∈ ms L
  --> ⊢ (sg L (l d) (l c) * Z L a b c d * cp (l a) (l b) L M fun m n => cp (l d) (l c) L M fun o p => T (a, m) (b, n) (d, o) (c, p)) = Z L a b c d * cp (l a) (l b) L M fun m n => cp (l c) (l d) L M fun o p => T (a, m) (b, n) (d, p) (c, o)
  simp only [cp_swap F (hl c (mem_range.1 hc)) (hl d (mem_range.1 hd)) (mem_range.1 hL) hM (fun o p => T (a,_) (b,_) (d,p) (c,o)), cp_mul, sg_comm L (l d)]; /-> ⊢ (sg L (l c) (l d) * Z L a b c d * …) = Z L a b c d * (sg L (l c) (l d) * cp (l a) (l b) L M fun m n => cp (l d) (l c) L M fun o p => T (a, m) (b, n) (d, o) (c, p)) -/ ring
lemma dt_xL (F : Ang.Facts) (hl : ∀ a<n, l a<LN) (Z T) : dt n (swL l Z) (red l T)=dt n Z (red l (xL T)) := by
  unfold dt s5 s4
  --> ⊢ ∑ L ∈ range KK, ∑ a ∈ range n, ∑ b ∈ range n, ∑ c ∈ range n, ∑ d ∈ range n, (fun L a b c d => swL l Z L a b c d * red l T L a b c d) L a b c d = ∑ L ∈ range KK, ∑ a ∈ range n, ∑ b ∈ range n, ∑ c ∈ range n, ∑ d ∈ range n, (fun L a b c d => Z L a b c d * red l (xL T) L a b c d) L a b c d
  refine sum_congr rfl fun L hL => Eq.trans sum_comm <| sum_congr rfl fun a ha => sum_congr rfl fun b hb => ?_
  --> L : ℕ;  hL : L ∈ range KK;  a : ℕ;  ha : a ∈ range n;  b : ℕ;  hb : b ∈ range n
  --> ⊢ ∑ c ∈ range n, ∑ d ∈ range n, … L b a c d = …
  simp only [red,mul_sum,swL,xL]; sc
  --> x✝⁴ : x✝⁵ ∈ range n;  x✝² : x✝³ ∈ range n;  x✝ : x✝¹ ∈ ms L
  --> ⊢ (sg L (l b) (l a) * Z L a b x✝⁵ x✝³ * cp (l b) (l a) L x✝¹ fun m n => cp (l x✝⁵) (l x✝³) L x✝¹ fun o p => T (b, m) (a, n) (x✝⁵, o) (x✝³, p)) = Z L a b x✝⁵ x✝³ * cp (l a) (l b) L x✝¹ fun m n => cp (l x✝⁵) (l x✝³) L x✝¹ fun o p => T (b, n) (a, m) (x✝⁵, o) (x✝³, p)
  rw [cp_swap F (hl a (mem_range.1 ha)) (hl b (mem_range.1 hb)) (mem_range.1 hL) ‹_›, sg_comm L (l b)]; /-> ⊢ (sg L (l a) (l b) * Z L a b x✝⁵ x✝³ * …) = Z L a b x✝⁵ x✝³ * (sg L (l a) (l b) * cp (l b) (l a) L x✝¹ fun n m => …) -/ ring
lemma dt_xG (Z : R5) {T : T4} (h : ∀ p q r s, |T p q r s| ≤ 4) : dt n Z (red l (xG T))-dt n (rcT l Z) (red l T) ≤ erR n l Z := by
  have : dt n (rcT l Z) (red l T)=dt n Z fun K a b c d => ∑ J ∈ range KK, sj (l a) (l b) (l c) (l d) K J*red l T J b c a d := by
    simp only [dt,s5,s4,rcT,sum_mul,mul_sum]
    --> ⊢ ∑ L ∈ range KK, ∑ x ∈ range n, ∑ x_1 ∈ range n, ∑ x_2 ∈ range n, ∑ d ∈ range n, ∑ i ∈ range KK, sj (l x_2) (l x) (l x_1) (l d) i L * Z i x_2 x x_1 d * red l T L x x_1 x_2 d = ∑ L ∈ range KK, ∑ x ∈ range n, ∑ x_1 ∈ range n, ∑ x_2 ∈ range n, ∑ x_3 ∈ range n, ∑ i ∈ range KK, Z L x x_1 x_2 x_3 * (sj (l x) (l x_1) (l x_2) (l x_3) L i * red l T i x_1 x_2 x x_3)
    rw [sum_congr rfl fun _ _ => sum_comm_cycle]
    --> ⊢ ∑ x ∈ range KK, ∑ z ∈ range n, ∑ x_1 ∈ range n, ∑ y ∈ range n, ∑ d ∈ range n, ∑ i ∈ range KK, sj (l z) (l x_1) (l y) (l d) i x * Z i z x_1 y d * red l T x x_1 y z d = …
    iterate 3 (rw [sum_comm]; symm; rw [sum_comm]; symm; refine sum_congr rfl fun _ _ => ?_)
    --> x✝⁴ : x✝⁵ ∈ range n;  x✝² : x✝³ ∈ range n;  x✝ : x✝¹ ∈ range n
    --> ⊢ ∑ x ∈ range KK, ∑ d ∈ range n, ∑ i ∈ range KK, sj (l x✝⁵) (l x✝³) (l x✝¹) (l d) i x * Z i x✝⁵ x✝³ x✝¹ d * red l T x x✝³ x✝¹ x✝⁵ d = ∑ x ∈ range KK, ∑ x_1 ∈ range n, ∑ i ∈ range KK, Z x x✝⁵ x✝³ x✝¹ x_1 * (sj (l x✝⁵) (l x✝³) (l x✝¹) (l x_1) x i * red l T i x✝³ x✝¹ x✝⁵ x_1)
    rw [sum_comm]; symm; rw [sum_comm]; refine sum_congr rfl fun _ _ => ?_
    --> x✝⁶ : x✝⁷ ∈ range n
    --> ⊢ ∑ x ∈ range KK, ∑ i ∈ range KK, Z x x✝⁷ x✝⁵ x✝³ x✝¹ * (sj (l x✝⁷) (l x✝⁵) (l x✝³) (l x✝¹) x i * red l T i x✝⁵ x✝³ x✝⁷ x✝¹) = ∑ x ∈ range KK, ∑ i ∈ range KK, sj (l x✝⁷) (l x✝⁵) (l x✝³) (l x✝¹) i x * Z i x✝⁷ x✝⁵ x✝³ x✝¹ * red l T x x✝⁵ x✝³ x✝⁷ x✝¹
    rw [sum_comm]; sc; /-> x✝¹⁰ : x✝¹¹ ∈ range n;  x✝⁸ : x✝⁹ ∈ range n;  x✝² : x✝³ ∈ range KK;  x✝ : x✝¹ ∈ range KK  ⊢ Z x✝¹ x✝¹¹ x✝⁹ x✝⁷ x✝⁵ * (sj (l x✝¹¹) (l x✝⁹) (l x✝⁷) (l x✝⁵) x✝¹ x✝³ * red l T x✝³ x✝⁹ x✝⁷ x✝¹¹ x✝⁵) = sj (l x✝¹¹) (l x✝⁹) (l x✝⁷) (l x✝⁵) x✝¹ x✝³ * Z x✝¹ x✝¹¹ x✝⁹ x✝⁷ x✝⁵ * red l T x✝³ x✝⁹ x✝⁷ x✝¹¹ x✝⁵ -/ ring
  rw [this]; refine dt_err _ _ _ _ fun K hK a _ b _ c _ d _ => ?_
  --> K : ℕ;  hK : K < KK;  a : ℕ;  x✝³ : a < n;  b : ℕ;  x✝² : b < n;  c : ℕ;  x✝¹ : c < n;  d : ℕ
  --> x✝ : d < n
  --> ⊢ |red l (xG T) K a b c d - ∑ J ∈ range KK, sj (l a) (l b) (l c) (l d) K J * red l T J b c a d| ≤ rece (l a) (l b) (l c) (l d) * 4
  have : ∑ J ∈ range KK, sj (l a) (l b) (l c) (l d) K J*red l T J b c a d=∑ m ∈ ms (l a), ∑ n ∈ ms (l b), ∑ o ∈ ms (l c), ∑ p ∈ ms (l d), (∑ J ∈ range KK, sj (l a) (l b) (l c) (l d) K J*pw J (l b) (l c) (l a) (l d) n o m p)*T (b,n) (c,o) (a,m) (d,p) := by
    simp only [red_pw,mul_sum,sum_mul,mul_assoc]; rw [sum_congr rfl fun _ _ => sum_comm_cycle]
    --> ⊢ ∑ x ∈ range KK, ∑ z ∈ ms (l a), ∑ x_1 ∈ ms (l b), ∑ y ∈ ms (l c), ∑ i ∈ ms (l d), sj (l a) (l b) (l c) (l d) K x * (pw x (l b) (l c) (l a) (l d) x_1 y z i * T (b, x_1) (c, y) (a, z) (d, i)) = ∑ x ∈ ms (l a), ∑ x_1 ∈ ms (l b), ∑ x_2 ∈ ms (l c), ∑ x_3 ∈ ms (l d), ∑ x_4 ∈ range KK, sj (l a) (l b) (l c) (l d) K x_4 * (pw x_4 (l b) (l c) (l a) (l d) x_1 x_2 x x_3 * T (b, x_1) (c, x_2) (a, x) (d, x_3))
    iterate 4 (rw [sum_comm]; try refine sum_congr rfl fun _ _ => ?_)
  rw [this,red_pw]; simp only [← sum_sub_distrib,xG,← sub_mul]
  --> ⊢ |∑ x ∈ ms (l a), ∑ x_1 ∈ ms (l b), ∑ x_2 ∈ ms (l c), ∑ x_3 ∈ ms (l d), (pw K (l a) (l b) (l c) (l d) x x_1 x_2 x_3 - ∑ J ∈ range KK, sj (l a) (l b) (l c) (l d) K J * pw J (l b) (l c) (l a) (l d) x_1 x_2 x x_3) * T (b, x_1) (c, x_2) (a, x) (d, x_3)| ≤ rece (l a) (l b) (l c) (l d) * 4
  refine abs_ss fun m _ => abs_ss fun n _ => abs_ss fun o _ => abs_ss fun p _ => ?_
  --> this✝ : dt n✝ (rcT l Z) (red l T) = dt n✝ Z …;  x✝⁷ : a < n✝;  x✝⁶ : b < n✝;  x✝⁵ : c < n✝
  --> x✝⁴ : d < n✝;  m : ℕ;  x✝³ : m ∈ ms (l a);  x✝² : n ∈ ms (l b);  o : ℕ;  x✝¹ : o ∈ ms (l c);  p : ℕ
  --> x✝ : p ∈ ms (l d)
  --> ⊢ |(pw K (l a) (l b) (l c) (l d) m n o p - ∑ J ∈ range KK, sj (l a) (l b) (l c) (l d) K J * pw J (l b) (l c) (l a) (l d) n o m p) * T (b, n) (c, o) (a, m) (d, p)| ≤ recerr (l a) (l b) (l c) (l d) m n o p * 4
  rw [abs_mul]; refine mul_le_mul_of_nonneg ?_ (h ..) (abs_nonneg _) (by simp)
  --> ⊢ |pw K (l a) (l b) (l c) (l d) m n o p - ∑ J ∈ range KK, sj (l a) (l b) (l c) (l d) K J * pw J (l b) (l c) (l a) (l d) n o m p| ≤ recerr (l a) (l b) (l c) (l d) m n o p
  simp only [recerr]; /-> ⊢ … ≤ ∑ x ∈ range KK, |pw x (l a) (l b) (l c) (l d) m n o p - ∑ x_1 ∈ range KK, sj (l a) (l b) (l c) (l d) x x_1 * pw x_1 (l b) (l c) (l a) (l d) n o m p| -/ exact single_le_sum (f := fun K => |pw K (l a) (l b) (l c) (l d) m n o p-∑ J ∈ range KK, sj (l a) (l b) (l c) (l d) K J*pw J (l b) (l c) (l a) (l d) n o m p|) (fun _ _ => abs_nonneg _) (mem_range.2 hK)
lemma dt_Dd (Z : R5) {S : ℕ → ℕ → ℝ} {h : N2 → N2 → ℝ} (hS : ∀ a c, l a≠l c → S a c=0) (hb : ∀ p q, |h p q| ≤ 4) : dt n Z (red l (Dd S h))-d2 n (con n l S Z) (tr1 l h) ≤ erC n l S Z := by
  have : d2 n (con n l S Z) (tr1 l h)=dt n Z fun L a b c d => S a c*(tau L (l a) (l b)*tr1 l h b d) := by
    simp only [dt,s5,s4,d2,con,sum_mul,mul_assoc]
    --> ⊢ ∑ x ∈ range n, ∑ d ∈ range n, ∑ x_1 ∈ range KK, ∑ x_2 ∈ range n, ∑ x_3 ∈ range n, Z x_1 x_2 x x_3 d * (S x_2 x_3 * (tau x_1 (l x_2) (l x) * tr1 l h x d)) = ∑ L ∈ range KK, ∑ x ∈ range n, ∑ x_1 ∈ range n, ∑ x_2 ∈ range n, ∑ x_3 ∈ range n, Z L x x_1 x_2 x_3 * (S x x_2 * (tau L (l x) (l x_1) * tr1 l h x_1 x_3))
    iterate 2 (rw [sum_comm_cycle]; refine sum_congr rfl fun _ _ => ?_)
    --> x✝² : x✝³ ∈ range KK;  x✝ : x✝¹ ∈ range n
    --> ⊢ ∑ x ∈ range n, ∑ y ∈ range n, ∑ x_1 ∈ range n, Z x✝³ x✝¹ x x_1 y * (S x✝¹ x_1 * (tau x✝³ (l x✝¹) (l x) * tr1 l h x y)) = ∑ x ∈ range n, ∑ x_1 ∈ range n, ∑ x_2 ∈ range n, Z x✝³ x✝¹ x x_1 x_2 * (S x✝¹ x_1 * (tau x✝³ (l x✝¹) (l x) * tr1 l h x x_2))
    exact sum_congr rfl fun _ _ => sum_comm
  rw [this]; refine dt_err _ _ _ _ fun L _ a _ b _ c _ d _ => ?_
  --> L : ℕ;  x✝⁴ : L < KK;  a : ℕ;  x✝³ : a < n;  b : ℕ;  x✝² : b < n;  c : ℕ;  x✝¹ : c < n;  d : ℕ
  --> x✝ : d < n
  --> ⊢ |red l (Dd S h) L a b c d - S a c * (tau L (l a) (l b) * tr1 l h b d)| ≤ |S a c| * (cone L (l a) (l b) (l d) * 4)
  by_cases e : l a=l c; swap
  --> e : ¬l a = l c
  · simp [red_pw,Dd,dl,hS a c e]
  --> e : l a = l c
  have e1 : red l (Dd S h) L a b c d=S a c*∑ n ∈ ms (l b), ∑ p ∈ ms (l d), (∑ m ∈ ms (l a), pw L (l a) (l b) (l a) (l d) m n m p)*h (b,n) (d,p) := by
    simp only [red_pw,← e,mul_sum,sum_mul,Dd,dl]; rw [sum_comm]; refine sum_congr rfl fun _ _ => ?_
    --> x✝ : x✝¹ ∈ ms (l b)
    --> ⊢ ∑ x ∈ ms (l a), ∑ x_1 ∈ ms (l a), ∑ x_2 ∈ ms (l d), pw L (l a) (l b) (l a) (l d) x x✝¹ x_1 x_2 * ((if x = x_1 then S a c else 0) * h (b, x✝¹) (d, x_2)) = ∑ x ∈ ms (l d), ∑ i ∈ ms (l a), S a c * (pw L (l a) (l b) (l a) (l d) i x✝¹ i x * h (b, x✝¹) (d, x))
    rw [sum_comm_cycle]; refine sum_congr rfl fun _ _ => sum_congr rfl fun m hm => ?_
    --> x✝² : x✝³ ∈ ms (l b);  x✝ : x✝¹ ∈ ms (l d);  m : ℕ;  hm : m ∈ ms (l a)
    --> ⊢ ∑ y ∈ ms (l a), pw L (l a) (l b) (l a) (l d) m x✝³ y x✝¹ * ((if m = y then S a c else 0) * h (b, x✝³) (d, x✝¹)) = S a c * (pw L (l a) (l b) (l a) (l d) m x✝³ m x✝¹ * h (b, x✝³) (d, x✝¹))
    simp only [ite_mul,mul_ite,zero_mul,mul_zero,sum_ite_eq,if_pos hm]; /-> ⊢ … * (S a c * h (b, x✝³) (d, x✝¹)) = S a c * (pw L (l a) (l b) (l a) (l d) m x✝³ m x✝¹ * h (b, x✝³) (d, x✝¹)) -/ ring
  have e2 : tau L (l a) (l b)*tr1 l h b d=∑ n ∈ ms (l b), ∑ p ∈ ms (l d), (if l b=l d ∧ n=p then tau L (l a) (l b) else 0)*h (b,n) (d,p) := by
    unfold tr1; by_cases e : l b=l d
    --> e : l b = l d  ⊢ (tau L (l a) (l b) * if l b = l d then ∑ m ∈ ms (l b), h (b, m) (d, m) else 0) = …
    · simp only [e,if_true,true_and,mul_sum,ite_mul,zero_mul,sum_ite_eq]; sc; /-> x✝ : x✝¹ ∈ ms (l d)  ⊢ tau L (l a) (l d) * h (b, x✝¹) (d, x✝¹) = if x✝¹ ∈ ms (l d) then tau L (l a) (l d) * h (b, x✝¹) (d, x✝¹) else 0 -/ rw [if_pos ‹_›]
    --> e : ¬l b = l d  ⊢ (tau L (l a) (l b) * if l b = l d then ∑ m ∈ ms (l b), h (b, m) (d, m) else 0) = …
    · simp [e]
  rw [e1,e2,← mul_sub,abs_mul]; gcongr; simp only [← sum_sub_distrib,← sub_mul]
  --> ⊢ |∑ x ∈ ms (l b), ∑ x_1 ∈ ms (l d), (∑ m ∈ ms (l a), pw L (l a) (l b) (l a) (l d) m x m x_1 - if l b = l d ∧ x = x_1 then tau L (l a) (l b) else 0) * h (b, x) (d, x_1)| ≤ cone L (l a) (l b) (l d) * 4
  refine abs_ss fun _ _ => abs_ss fun _ _ => ?_
  --> x✝² : x✝³ ∈ ms (l b);  x✝ : x✝¹ ∈ ms (l d)
  --> ⊢ |(∑ m ∈ ms (l a), pw L (l a) (l b) (l a) (l d) m x✝³ m x✝¹ - if l b = l d ∧ x✝³ = x✝¹ then tau L (l a) (l b) else 0) * h (b, x✝³) (d, x✝¹)| ≤ |∑ m ∈ range (2 * l a + 1), pw L (l a) (l b) (l a) (l d) m x✝³ m x✝¹ - if l b = l d ∧ x✝³ = x✝¹ then tau L (l a) (l b) else 0| * 4
  rw [abs_mul]; gcongr; /-> ⊢ |h (b, x✝³) (d, x✝¹)| ≤ 4 -/ apply hb
def Gram (T : T4) := ∀ (s : Finset ((_ : N2) × N2)) (c : (_ : N2) × N2 → ℝ), 0≤∑ i ∈ s, c i*∑ j ∈ s, c j*T (i.1.1,i.2.1) (i.1.2,i.2.2) (j.1.1,j.2.1) (j.1.2,j.2.2)
lemma Gram.add {S T} (a : Gram S) (b : Gram T) : Gram (S+T) := fun s c => by
  --> ⊢ 0 ≤ ∑ i ∈ s, c i * ∑ j ∈ s, c j * (S + T) (i.fst.1, i.snd.1) (i.fst.2, i.snd.2) (j.fst.1, j.snd.1) (j.fst.2, j.snd.2)
  simpa only [Pi.add_apply,mul_add,sum_add_distrib] using add_nonneg (a s c) (b s c)
lemma Gram.eq {S T} (a : Gram S) (h : ∀ p q r s, S p q r s=T p q r s) : Gram T := by
  intro s c; /-> s : Finset ((_ : N2) × N2);  c : (_ : N2) × N2 → ℝ  ⊢ 0 ≤ ∑ i ∈ s, c i * ∑ j ∈ s, c j * T (i.fst.1, i.snd.1) (i.fst.2, i.snd.2) (j.fst.1, j.snd.1) (j.fst.2, j.snd.2) -/ simpa only [h] using a s c
lemma gram_inner (v : N2 → N2 → Fock) : Gram fun p q r s => inner ℝ (v p q) (v r s) := fun s c => by
  --> ⊢ 0 ≤ ∑ i ∈ s, c i * ∑ j ∈ s, c j * (fun p q r s => inner ℝ (v p q) (v r s)) (i.fst.1, i.snd.1) (i.fst.2, i.snd.2) (j.fst.1, j.snd.1) (j.fst.2, j.snd.2)
  simp only [← real_inner_smul_right, ← inner_sum]; simp only [real_inner_smul_right]
  --> ⊢ 0 ≤ ∑ x ∈ s, c x * inner ℝ (v (x.fst.1, x.snd.1) (x.fst.2, x.snd.2)) (∑ i ∈ s, c i • v (i.fst.1, i.snd.1) (i.fst.2, i.snd.2))
  simp only [← real_inner_smul_left, ← sum_inner]; /-> ⊢ 0 ≤ inner ℝ … (∑ i ∈ s, c i • v (i.fst.1, i.snd.1) (i.fst.2, i.snd.2)) -/ exact real_inner_self_nonneg
lemma Gram.red {T} (h : Gram T) (n l L) (x : ℕ → ℕ → ℝ) : 0≤ s4 n fun a b c d => x a b*x c d*red l T L a b c d := by
  have this (M : ℕ) : 0≤ s4 n fun a b c d => x a b*x c d*cp (l a) (l b) L M fun m n => cp (l c) (l d) L M fun o p => T (a,m) (b,n) (c,o) (d,p) := by
    refine (h ((range n ×ˢ range n).sigma fun u => ms (l u.1) ×ˢ ms (l u.2)) fun i => x i.1.1 i.1.2*cg (l i.1.1) (l i.1.2) L M i.2.1 i.2.2).trans_eq ?_
    --> ⊢ ∑ i ∈ (range n ×ˢ range n).sigma fun u => ms (l u.1) ×ˢ ms (l u.2), x i.fst.1 i.fst.2 * cg (l i.fst.1) (l i.fst.2) L M i.snd.1 i.snd.2 * ∑ j ∈ (range n ×ˢ range n).sigma fun u => ms (l u.1) ×ˢ ms (l u.2), x j.fst.1 j.fst.2 * cg (l j.fst.1) (l j.fst.2) L M j.snd.1 j.snd.2 * T (i.fst.1, i.snd.1) (i.fst.2, i.snd.2) (j.fst.1, j.snd.1) (j.fst.2, j.snd.2) = …
    simp only [sum_sigma,sum_product,s4,cp,mul_sum]
    refine sum_congr rfl fun _ _ => sum_congr rfl fun _ _ => ?_
    --> x✝² : x✝³ ∈ range n;  x✝ : x✝¹ ∈ range n  ⊢ (long)
    iterate 2 (rw [sum_comm_cycle]; refine sum_congr rfl fun _ _ => ?_)
    --> x✝⁶ : x✝⁷ ∈ range n;  x✝⁴ : x✝⁵ ∈ range n  ⊢ (long)
    sc; ring
  refine (sum_nonneg (s := ms L) fun M _ => this M).trans_eq ?_
  --> ⊢ (∑ i ∈ ms L, s4 n fun a b c d => x a b * x c d * cp (l a) (l b) L i fun m n => cp (l c) (l d) L i fun o p => T (a, m) (b, n) (c, o) (d, p)) = …
  simp only [s4,_root_.red,mul_sum]
  --> ⊢ (∑ i ∈ ms L, ∑ x_1 ∈ range n, ∑ x_2 ∈ range n, ∑ x_3 ∈ range n, ∑ x_4 ∈ range n, x x_1 x_2 * x x_3 x_4 * cp (l x_1) (l x_2) L i fun m n => cp (l x_3) (l x_4) L i fun o p => T (x_1, m) (x_2, n) (x_3, o) (x_4, p)) = ∑ x_1 ∈ range n, ∑ x_2 ∈ range n, ∑ x_3 ∈ range n, ∑ d ∈ range n, ∑ i ∈ ms L, x x_1 x_2 * x x_3 d * cp (l x_1) (l x_2) L i fun m n => cp (l x_3) (l d) L i fun o p => T (x_1, m) (x_2, n) (x_3, o) (d, p)
  iterate 4 (rw [sum_comm]; try refine sum_congr rfl fun _ _ => ?_)
lemma s4_sum {ι} (s : Finset ι) (F : ι → ℕ → ℕ → ℕ → ℕ → ℝ) : s4 n (fun a b c d => ∑ i ∈ s, F i a b c d)=∑ i ∈ s, s4 n (F i) := by
  symm; unfold s4
  iterate 4 (rw [sum_comm]; try refine sum_congr rfl fun _ _ => ?_)
def Pos5 (n : ℕ) (l : ℕ → ℕ) (Z : R5) := ∀ T, Gram T → 0≤dt n Z (red l T)
lemma pos5 (cl : ℕ → ℕ → ℕ → ℕ) (rk : ℕ → ℕ → ℕ) (F : R5) : Pos5 n l fun L a b c d => ∑ p ∈ range 2, if cl L a b=p ∧ cl L c d=p then ∑ k ∈ range (rk L p), F L p a b k*F L p c d k else 0 := by
  intro T h; unfold dt s5; refine sum_nonneg fun L _ => ?_
  --> T : T4;  h : Gram T;  L : ℕ;  x✝ : L ∈ range KK
  --> ⊢ 0 ≤ s4 n ((fun L a b c d => (fun L a b c d => …) L a b c d * red l T L a b c d) L)
  simp only [sum_mul,s4_sum]; refine sum_nonneg fun p _ => ?_
  --> p : ℕ;  x✝ : p ∈ range 2
  --> ⊢ 0 ≤ s4 n fun a b c d => (if cl L a b = p ∧ cl L c d = p then … else 0) * red l T L a b c d
  refine (sum_nonneg (s := range (rk L p)) fun k _ => h.red n l L fun a b => if cl L a b=p then F L p a b k else 0).trans_eq ?_
  --> ⊢ (∑ i ∈ range (rk L p), s4 n fun a b c d => ((if cl L a b = p then F L p a b i else 0) * if cl L c d = p then F L p c d i else 0) * red l T L a b c d) = …
  rw [← s4_sum]; congr 1; funext a b c d
  --> a b c d : ℕ  ⊢ ∑ i ∈ range (rk L p), … = …
  by_cases h1 : cl L a b=p <;> by_cases h2 : cl L c d=p <;> simp [h1,h2,sum_mul]
lemma s4_flat (F) : s4 n F=∑ u ∈ range (n*n), ∑ v ∈ range (n*n), F (u/n) (u%n) (v/n) (v%n) := by
  simp only [s4, sum_range_div_mod n n (F _ _)]
  exact (sum_range_div_mod n n _).symm
lemma posD {T Z} (h : Gram T) (sy : ∀ p q r s, T p q r s=T r s p q) (P : ∀ L<KK, psd (n*n) fun u v => Z L (u/n) (u%n) (v/n) (v%n)+if u=v ∧ tri L (l (u/n)) (l (u%n))=0 then 1000 else 0) : 0≤dt n Z (red l T) := by
  unfold dt s5; refine sum_nonneg fun L hL => ?_
  --> L : ℕ;  hL : L ∈ range KK  ⊢ 0 ≤ s4 n ((fun L a b c d => Z L a b c d * red l T L a b c d) L)
  have := psd_trace (P L (mem_range.1 hL)) (B := fun u v => red l T L (u/n) (u%n) (v/n) (v%n)) (fun x => by
    --> x : ℕ → ℝ
    refine (h.red n l L fun a b => x (n*a+b)).trans_eq ?_
    --> ⊢ (s4 n fun a b c d => x (n * a + b) * x (n * c + d) * red l T L a b c d) = …
    simp only [s4_flat,Nat.div_add_mod]; sc; ring) (fun u _ v _ => by
    --> u : ℕ;  x✝¹ : u < n * n;  v : ℕ;  x✝ : v < n * n
    --> ⊢ red l T L (u / n) (u % n) (v / n) (v % n) = red l T L (v / n) (v % n) (u / n) (u % n)
    refine sum_congr rfl fun M _ => ?_
    --> M : ℕ;  x✝ : M ∈ ms L
    --> ⊢ (cp (l (u / n)) (l (u % n)) L M fun m n_1 => cp (l (v / n)) (l (v % n)) L M fun o p => T (u / n, m) (u % n, n_1) (v / n, o) (v % n, p)) = cp (l (v / n)) (l (v % n)) L M fun m n_1 => cp (l (u / n)) (l (u % n)) L M fun o p => T (v / n, m) (v % n, n_1) (u / n, o) (u % n, p)
    rw [cp]; simp only [← cp_mul, ← cp_sum]; congr 1; funext o p; /-> o p : ℕ  ⊢ ∑ i ∈ ms (l (u / n)), ∑ i_1 ∈ ms (l (u % n)), cg (l (u / n)) (l (u % n)) L M i i_1 * T (u / n, i) (u % n, i_1) (v / n, o) (v % n, p) = cp (l (u / n)) (l (u % n)) L M fun o_1 p_1 => T (v / n, o) (v % n, p) (u / n, o_1) (u % n, p_1) -/ exact cp_congr fun _ _ _ _ => sy ..)
  --> this : 0 ≤ ∑ i ∈ range (n * n), ∑ j ∈ range (n * n), (Z L (i / n) (i % n) (j / n) (j % n) + if i = j ∧ tri L (l (i / n)) (l (i % n)) = 0 then 1000 else 0) * red l T L (i / n) (i % n) (j / n) (j % n)
  refine this.trans_eq ?_; rw [s4_flat]; refine sum_congr rfl fun u _ => sum_congr rfl fun v _ => ?_
  --> u : ℕ;  x✝¹ : u ∈ range (n * n);  v : ℕ;  x✝ : v ∈ range (n * n)
  --> ⊢ (Z L (u / n) (u % n) (v / n) (v % n) + if u = v ∧ tri L (l (u / n)) (l (u % n)) = 0 then 1000 else 0) * red l T L (u / n) (u % n) (v / n) (v % n) = … L (u / n) (u % n) (v / n) (v % n)
  split_ifs with e
  --> e : u = v ∧ tri L (l (u / n)) (l (u % n)) = 0  ⊢ (Z L (u / n) (u % n) (v / n) (v % n) + 1000) * … = …
  · simp [red,cp,cg,e.2]
  --> e : ¬(u = v ∧ tri L (l (u / n)) (l (u % n)) = 0)  ⊢ (Z L (u / n) (u % n) (v / n) (v % n) + 0) * … = …
  · simp
structure RDM (S : ℕ → ℕ → ℝ) (n : ℕ) (l : ℕ → ℕ) (γ : N2 → N2 → ℝ) (Γ : T4) (s : N2 → N2 → ℝ) : Prop where
  ov : ∀ a<n, ∀ c<n, ∀ m<2*l a+1, ∀ o<2*l c+1, s (a,m) (c,o)=dl S (a,m) (c,o)
  bs : ∀ p q, |s p q| ≤ 1
  b1 : ∀ p q, |γ p q| ≤ 2
  b2 : ∀ p q r s, |Γ p q r s| ≤ 4
  sy : ∀ p q r s, Γ p q r s=Γ r s p q
  sw : xR (xL Γ)=Γ
  D : Gram Γ
  Q : let D : T4 := fun p q r t => s p r*(γ-s) q t; Gram (Γ+(xR D+xL D-(2:ℝ)•(D+xR (xL D))))
  G : Gram ((fun p q r t => s p r*γ q t : T4)+xG Γ-(fun p q r t => γ p q*γ r t : T4))
  G' : Gram ((fun p q r t => s p r*γ q t : T4)+xG Γ)
  T : Gram ((3:ℝ)•(fun p q r t => s p r*γ q t : T4)-xG Γ-(2:ℝ)•xG (xR Γ))
def zB (b : ℕ → ℕ → ℝ) : R5 := fun L p q r s => if L=0 then b p q*b r s else 0
def zQ' (l : ℕ → ℕ) (Q : R5) : R5 := swR l Q+swL l Q-(2:ℝ)•(Q+swL l (swR l Q))
def z2 (l : ℕ → ℕ) (W Q G T : R5) : R5 := W-Q-rcT l (G-T)-swR l (rcT l ((-2:ℝ)•T))
lemma dqg (F : Ang.Facts) (hl : ∀ a<n, l a<LN) {S γ Γ s} (R : RDM S n l γ Γ s) (hS : ∀ a c, l a≠l c → S a c=0) {W Q G0 T G Z : R5} {b : ℕ → ℕ → ℝ} (c0 : ℝ) (hQ : Pos5 n l Q) (hG : Pos5 n l G0) (hT : Pos5 n l T) (eG : G=G0+zB b) (eZ : Z=z2 l W Q G T)
    (P : ∀ L<KK, psd (n*n) fun u v => (Z+swL l (swR l Z)) L (u/n) (u%n) (v/n) (v%n)+if u=v ∧ tri L (l (u/n)) (l (u%n))=0 then 1000 else 0) :
    (d2 n (con n l S (zQ' l Q)) (fun a c => (2*l a+1)*S a c)-c0^2-(erR n l (G-T)+erR n l ((-2:ℝ)•T)+erC n l S (zQ' l Q)+erC n l S (G+(3:ℝ)•T)))
    +d2 n (fun a c => 2*c0*(b a c*cz (l a))-con n l S (zQ' l Q) a c-con n l S (G+(3:ℝ)•T) a c) (tr1 l γ) ≤ dt n W (red l Γ) := by
  have ov (Z h) : dt n Z (red l fun p q r t => s p r*h q t)=dt n Z (red l (Dd S h)) := s5_congr fun L _ a ha b _ c hc d _ => by
    --> eG : G = G0 + zB b✝;  eZ : Z✝ = z2 l W Q G T
    --> P : ∀ L < KK, psd (n * n) fun u v => (Z✝ + swL l (swR l Z✝)) L (u / n) (u % n) (v / n) (v % n) + …
    --> h : N2 → N2 → ℝ;  L : ℕ;  x✝² : L < KK;  a : ℕ;  ha : a < n;  b : ℕ;  x✝¹ : b < n;  c : ℕ;  hc : c < n
    --> d : ℕ;  x✝ : d < n
    --> ⊢ Z L a b c d * red l (fun p q r t => s p r * h q t) L a b c d = Z L a b c d * red l (Dd S h) L a b c d
    congr 1; /-> ⊢ red l (fun p q r t => s p r * h q t) L a b c d = red l (Dd S h) L a b c d -/ exact sum_congr rfl fun M _ => cp_congr fun m hm _ _ => cp_congr fun o ho _ _ => by simp only [Dd,R.ov a ha c hc m hm o ho]
  have d := posD R.D R.sy P
  --> d : 0 ≤ dt n (Z + swL l (swR l Z)) (red l Γ)
  rw [dt_add,dt_xL F hl,dt_xR F hl,R.sw,eZ,z2] at d
  --> d : 0 ≤ dt n (W - Q - rcT l (G - T) - swR l (rcT l (-2 • T))) (red l Γ) + dt n (W - Q - rcT l (G - T) - swR l (rcT l (-2 • T))) (red l Γ)
  simp only [dt_sub,dt_xR F hl] at d
  --> d : 0 ≤ dt n W (red l Γ) - dt n Q (red l Γ) - dt n (rcT l (G - T)) (red l Γ) - dt n (rcT l (-2 • T)) (red l (xR Γ)) + (dt n W (red l Γ) - dt n Q (red l Γ) - dt n (rcT l (G - T)) (red l Γ) - dt n (rcT l (-2 • T)) (red l (xR Γ)))
  have q := hQ _ R.Q; have g := hG _ R.G'; have t := hT _ R.T
  --> q : 0 ≤ dt n Q (red l (Γ + (((xR fun p q r t => s p r * (γ - s) q t) + xL fun p q r t => s p r * (γ - s) q t) - 2 • ((fun p q r t => s p r * (γ - s) q t) + xR (xL fun p q r t => s p r * (γ - s) q t)))))
  --> g : 0 ≤ dt n G0 (red l ((fun p q r t => s p r * γ q t) + xG Γ))
  --> t : 0 ≤ dt n T (red l ((3 • fun p q r t => s p r * γ q t) - xG Γ - 2 • xG (xR Γ)))
  have r1 := dt_xG (n := n) (l := l) (G-T) R.b2
  --> r1 : dt n (G - T) (red l (xG Γ)) - dt n (rcT l (G - T)) (red l Γ) ≤ erR n l (G - T)
  have r2 := dt_xG (n := n) (l := l) ((-2:ℝ)•T) (T := xR Γ) fun _ _ _ _ => R.b2 ..
  --> r2 : dt n (-2 • T) (red l (xG (xR Γ))) - dt n (rcT l (-2 • T)) (red l (xR Γ)) ≤ erR n l (-2 • T)
  have c1 := dt_Dd (n := n) (zQ' l Q) hS (h := γ-s) fun p q => (abs_sub (γ p q) (s p q)).trans (by linarith [R.b1 p q,R.bs p q])
  --> c1 : dt n (zQ' l Q) (red l (Dd S (γ - s))) - d2 n (con n l S (zQ' l Q)) (tr1 l (γ - s)) ≤ erC n l S (zQ' l Q)
  have c2 := dt_Dd (n := n) (G+(3:ℝ)•T) hS (h := γ) fun p q => by linarith [R.b1 p q]
  --> c2 : dt n (G + 3 • T) (red l (Dd S γ)) - d2 n (con n l S (G + 3 • T)) (tr1 l γ) ≤ erC n l S (G + 3 • T)
  rw [← ov] at c1 c2; nth_rw 1 [zQ'] at c1
  --> c1 : dt n (swR l Q + swL l Q - 2 • (Q + swL l (swR l Q))) (red l fun p q r t => s p r * (γ - s) q t) - … ≤ erC n l S (zQ' l Q)
  --> c2 : dt n (G + 3 • T) (red l fun p q r t => s p r * γ q t) - … ≤ erC n l S (G + 3 • T)
  have zb (E) : dt n (zB b) E=s4 n fun p q r s => b p q*b r s*E 0 p q r s := by simp [dt,s5,s4,zB,KK]
  have g0 := R.G.red n l 0 b; rw [← zb] at g0
  --> g0 : 0 ≤ dt n (zB b) (red l ((fun p q r t => s p r * γ q t) + xG Γ - fun p q r t => γ p q * γ r t))
  have cz0 (a c) : cp (l a) (l c) 0 0 (fun m n => γ (a,m) (c,n))=cz (l a)*tr1 l γ a c := by
    by_cases e : l a=l c
    --> e : l a = l c
    · simp only [cp,cg,tr1,e,if_true,mul_sum]; refine sum_congr rfl fun m hm => ?_; /-> m : ℕ;  hm : m ∈ ms (l c)  ⊢ ∑ x ∈ ms (l c), (if tri 0 (l c) (l c) = 0 then 0 else cz (l c) * if m = x then 1 else 0) * γ (a, m) (c, x) = cz (l c) * γ (a, m) (c, m) -/ rw [sum_eq_single_of_mem m hm] <;> simp +contextual [tri,eq_comm]
    --> e : ¬l a = l c
    · have : tri 0 (l a) (l c)=0 := if_neg (by omega)
      simp [cp,cg,tr1,e,this]
  have e1 : dt n (zB b) (red l fun p q r t => γ p q*γ r t)=(d2 n (fun a c => b a c*cz (l a)) (tr1 l γ))^2 := by
    simp only [zb,red,cp_mul,cp_mul',ms,mul_zero,zero_add,sum_range_one,cz0,sq,d2,s4,sum_mul]; simp only [mul_sum]; sc; /-> x✝⁶ : x✝⁷ ∈ range n;  x✝⁴ : x✝⁵ ∈ range n;  x✝² : x✝³ ∈ range n;  x✝ : x✝¹ ∈ range n  ⊢ b x✝⁷ x✝⁵ * b x✝³ x✝¹ * (cz (l x✝⁷) * tr1 l γ x✝⁷ x✝⁵ * (cz (l x✝³) * tr1 l γ x✝³ x✝¹)) = b x✝⁷ x✝⁵ * cz (l x✝⁷) * tr1 l γ x✝⁷ x✝⁵ * (b x✝³ x✝¹ * cz (l x✝³) * tr1 l γ x✝³ x✝¹) -/ ring
  have e2 (M) : d2 n M (tr1 l (γ-s))=d2 n M (tr1 l γ)-d2 n M fun a c => (2*l a+1)*S a c := by
    simp only [d2,← sum_sub_distrib,← mul_sub]; refine sum_congr rfl fun a ha => sum_congr rfl fun c hc => ?_
    --> a : ℕ;  ha : a ∈ range n;  c : ℕ;  hc : c ∈ range n
    --> ⊢ M a c * tr1 l (γ - s) a c = M a c * (tr1 l γ a c - (2 * ↑(l a) + 1) * S a c)
    congr 1; unfold tr1; split_ifs with e
    --> e : l a = l c
    --> ⊢ ∑ m ∈ ms (l a), (γ - s) (a, m) (c, m) = ∑ m ∈ ms (l a), γ (a, m) (c, m) - (2 * ↑(l a) + 1) * S a c
    · simp only [Pi.sub_apply,sum_sub_distrib]; congr 1
      --> ⊢ ∑ x ∈ ms (l a), s (a, x) (c, x) = (2 * ↑(l a) + 1) * S a c
      rw [sum_congr rfl fun m hm => R.ov a (mem_range.1 ha) c (mem_range.1 hc) m (mem_range.1 hm) m (e ▸ mem_range.1 hm)]; /-> ⊢ ∑ m ∈ range (2 * l a + 1), dl S (a, m) (c, m) = (2 * ↑(l a) + 1) * S a c -/ simp [dl]
    --> e : ¬l a = l c  ⊢ 0 = 0 - (2 * ↑(l a) + 1) * S a c
    · simp [hS a c e]
  have e3 (A B C g : ℕ → ℕ → ℝ) : d2 n (fun a c => 2*c0*A a c-B a c-C a c) g=2*c0*d2 n A g-d2 n B g-d2 n C g := by
    simp only [d2,sub_mul,sum_sub_distrib,mul_sum,mul_assoc]
  rw [e3]; subst eG
  --> eZ : Z = z2 l W Q (G0 + zB b) T
  --> d : 0 ≤ dt n W (red l Γ) - dt n Q (red l Γ) - dt n (rcT l (G0 + zB b - T)) (red l Γ) - … + (dt n W (red l Γ) - dt n Q (red l Γ) - dt n (rcT l (G0 + zB b - T)) (red l Γ) - …)
  --> r1 : dt n (G0 + zB b - T) (red l (xG Γ)) - dt n (rcT l (G0 + zB b - T)) (red l Γ) ≤ erR n l (G0 + zB b - T)
  --> c2 : dt n (G0 + zB b + 3 • T) … - d2 n (con n l S (G0 + zB b + 3 • T)) (tr1 l γ) ≤ erC n l S (G0 + zB b + 3 • T)
  --> ⊢ … - (erR n l (G0 + zB b - T) + erR n l (-2 • T) + erC n l S (zQ' l Q) + erC n l S (G0 + zB b + 3 • T)) + (2 * c0 * d2 n (fun a c => b a c * cz (l a)) (tr1 l γ) - d2 n (con n l S (zQ' l Q)) (tr1 l γ) - d2 n (con n l S (G0 + zB b + 3 • T)) (tr1 l γ)) ≤ dt n W (red l Γ)
  simp only [red_add,red_sub,red_smul,dt_add,dt_sub,dt_smul,dt_add',dt_sub',dt_smul',dt_xL F hl,dt_xR F hl,e1,e2] at q g t r1 r2 c1 c2 g0
  --> q : 0 ≤ dt n Q (red l Γ) + (dt n Q (red l …) + dt n Q (red l …) - 2 * (dt n Q (red l fun p q r t => s p r * (γ - s) q t) + dt n Q (red l (xR (xL fun p q r t => s p r * (γ - s) q t)))))
  --> g : 0 ≤ dt n G0 (red l fun p q r t => s p r * γ q t) + dt n G0 (red l (xG Γ))
  --> t : 0 ≤ 3 * dt n T (red l fun p q r t => s p r * γ q t) - dt n T (red l (xG Γ)) - 2 * dt n T (red l (xG (xR Γ)))
  --> r1 : dt n G0 (red l (xG Γ)) + dt n (zB b) (red l (xG Γ)) - dt n T (red l (xG Γ)) - … ≤ erR n l (G0 + zB b - T)
  --> r2 : -2 * dt n T (red l (xG (xR Γ))) - dt n (rcT l (-2 • T)) (red l (xR Γ)) ≤ erR n l (-2 • T)
  --> c1 : dt n Q (red l (xR fun p q r t => s p r * (γ - s) q t)) + dt n Q (red l (xL fun p q r t => s p r * (γ - s) q t)) - 2 * (dt n Q … + dt n Q (red l (xR (xL fun p q r t => s p r * (γ - s) q t)))) - (d2 n (con n l S (zQ' l Q)) (tr1 l γ) - d2 n (con n l S (zQ' l Q)) fun a c => (2 * ↑(l a) + 1) * S a c) ≤ erC n l S (zQ' l Q)
  --> c2 : dt n G0 … + dt n (zB b) (red l fun p q r t => s p r * γ q t) + 3 * dt n T (red l fun p q r t => s p r * γ q t) - … ≤ erC n l S (G0 + zB b + 3 • T)
  --> g0 : 0 ≤ dt n (zB b) (red l fun p q r t => s p r * γ q t) + dt n (zB b) (red l (xG Γ)) - d2 n (fun a c => b a c * cz (l a)) (tr1 l γ) ^ 2
  linarith [sq_nonneg (d2 n (fun a c => b a c*cz (l a)) (tr1 l γ)-c0)]
end
open QM.Fock in
lemma rdm_fock {S n l} (Ψ : Fock) (h1 : inner ℝ Ψ Ψ=1) (f : N2 → Space → ℝ) (hf : ∀ p, Rapid (f p)) (hn : ∀ p q, |∫ y, f p y*f q y| ≤ 1)
    (ov : ∀ a<n, ∀ c<n, ∀ m<2*l a+1, ∀ o<2*l c+1, ∫ y, f (a,m) y*f (c,o) y=dl S (a,m) (c,o)) :
    RDM S n l (fun p q => ∑ s ∈ range 2, inner ℝ (destroy s (f p) Ψ) (destroy s (f q) Ψ))
      (fun p q r u => ∑ s ∈ range 2, ∑ t ∈ range 2, inner ℝ (destroy t (f q) (destroy s (f p) Ψ)) (destroy t (f u) (destroy s (f r) Ψ))) (fun p q => ∫ y, f p y*f q y) := by
  have ic (s f) (A B : Fock) : inner ℝ A (create s f B)=inner ℝ (destroy s f A) B := by rw [real_inner_comm,inner_create,real_inner_comm]
  have dc (s t p q A) := destroy_create s t A (hf p) (hf q)
  --> dc : ∀ (s t : ℕ) (p q : N2) (A : Fock), (destroy s (f p)) ((create t (f q)) A) = (if s = t then ∫ (y : Space), f p y * f q y else 0) • A - (create t (f q)) ((destroy s (f p)) A)
  have sw (s t f g) (A : Fock) (u v f' g') : inner ℝ (destroy s f (destroy t g A)) (destroy u f' (destroy v g' A))=inner ℝ (destroy t g (destroy s f A)) (destroy v g' (destroy u f' A)) := by
    rw [destroy_destroy s t, destroy_destroy u v, inner_neg_neg]
  have ss (p q) : ∫ y, f p y*f q y=∫ y, f q y*f p y := by simp only [mul_comm]
  have nb (s p) (A : Fock) (h : inner ℝ A A ≤ 1) : inner ℝ (destroy s (f p) A) (destroy s (f p) A) ≤ 1 := by
    have := real_inner_self_nonneg (x := create s (f p) A)
    --> this : 0 ≤ inner ℝ ((create s (f p)) A) ((create s (f p)) A)
    rw [inner_create,dc,inner_sub_right,ic,real_inner_smul_right,if_pos rfl] at this
    --> this : 0 ≤ (∫ (y : Space), f p y * f p y) * inner ℝ A A - inner ℝ ((destroy s (f p)) A) ((destroy s (f p)) A)
    nlinarith [(abs_le.1 (hn p p)).2, real_inner_self_nonneg (x := A)]
  have ib (A B : Fock) (a : inner ℝ A A ≤ 1) (b : inner ℝ B B ≤ 1) : |inner ℝ A B| ≤ 1 := by
    rw [abs_le_one_iff_mul_self_le_one]; /-> ⊢ inner ℝ A B * inner ℝ A B ≤ 1 -/ exact (real_inner_mul_inner_self_le A B).trans (mul_le_one₀ a real_inner_self_nonneg b)
  have s2 (g : ℕ → ℝ) : ∑ s ∈ range 2, g s=g 0+g 1 := by simp [sum_range_succ]
  have b2 {g : ℕ → ℝ} {c} (h : ∀ s, |g s| ≤ c) : |∑ s ∈ range 2, g s| ≤ 2*c := by rw [s2]; /-> ⊢ |g 0 + g 1| ≤ 2 * c -/ linarith [abs_add_le (g 0) (g 1),h 0,h 1]
  let E (s t p q) := create s (f p) (destroy t (f q) Ψ)
  have EE (s t u v p q r w) : inner ℝ (E s t p q) (E u v r w)=(if s=u then ∫ y, f p y*f r y else 0)*inner ℝ (destroy t (f q) Ψ) (destroy v (f w) Ψ)-inner ℝ (destroy u (f r) (destroy t (f q) Ψ)) (destroy s (f p) (destroy v (f w) Ψ)) := by
    simp only [E]; /-> ⊢ inner ℝ ((create s (f p)) ((destroy t (f q)) Ψ)) ((create u (f r)) ((destroy v (f w)) Ψ)) = … -/ rw [inner_create,dc,inner_sub_right,ic,real_inner_smul_right]
  refine ⟨ov,hn,fun p q => (b2 fun s => ib _ _ (nb _ _ _ h1.le) (nb _ _ _ h1.le)).trans (by norm_num),
    fun p q r u => (b2 fun s => b2 fun t => ib _ _ (nb _ _ _ (nb _ _ _ h1.le)) (nb _ _ _ (nb _ _ _ h1.le))).trans (by norm_num),
    fun _ _ _ _ => by sc; exact real_inner_comm .., ?_,?_,?_,?_,?_,?_⟩
  --> ⊢ xR (xL fun p q r u => …) = fun p q r u => ∑ s ∈ range 2, ∑ t ∈ range 2, inner ℝ ((destroy t (f q)) ((destroy s (f p)) Ψ)) ((destroy t (f u)) ((destroy s (f r)) Ψ))
  · funext p q r u; simp only [xR,xL]; rw [sum_comm]; sc; /-> p q r u : N2;  x✝² : x✝³ ∈ range 2;  x✝ : x✝¹ ∈ range 2  ⊢ inner ℝ ((destroy x✝³ (f p)) ((destroy x✝¹ (f q)) Ψ)) ((destroy x✝³ (f r)) ((destroy x✝¹ (f u)) Ψ)) = inner ℝ ((destroy x✝¹ (f q)) ((destroy x✝³ (f p)) Ψ)) ((destroy x✝¹ (f u)) ((destroy x✝³ (f r)) Ψ)) -/ apply sw
  --> ⊢ Gram fun p q r u => …
  · have g (s t) := gram_inner fun p q => destroy t (f q) (destroy s (f p) Ψ)
    --> g : ∀ (s t : ℕ), Gram fun p q r s_1 => inner ℝ ((destroy t (f q)) ((destroy s (f p)) Ψ)) ((destroy t (f s_1)) ((destroy s (f r)) Ψ))
    exact (((g 0 0).add (g 0 1)).add ((g 1 0).add (g 1 1))).eq fun _ _ _ _ => by simp only [s2,Pi.add_apply]
  --> ⊢ let D := fun p q r t => (∫ (y : Space), f p y * f r y) * (… - …) q t; Gram ((fun p q r u => ∑ s ∈ range 2, ∑ t ∈ range 2, inner ℝ ((destroy t (f q)) ((destroy s (f p)) Ψ)) ((destroy t (f u)) ((destroy s (f r)) Ψ))) + (xR D + xL D - 2 • (D + xR (xL D))))
  · have g (s t) := gram_inner fun p q => create t (f q) (create s (f p) Ψ)
    --> g : ∀ (s t : ℕ), Gram fun p q r s_1 => inner ℝ ((create t (f q)) ((create s (f p)) Ψ)) ((create t (f s_1)) ((create s (f r)) Ψ))
    refine (((g 0 0).add (g 0 1)).add ((g 1 0).add (g 1 1))).eq fun p q r u => ?_
    --> p q r u : N2  ⊢ (long)
    simp only [s2,Pi.add_apply,Pi.sub_apply,Pi.smul_apply,xR,xL,smul_eq_mul,inner_create]
    simp only [dc,map_sub,map_smul,inner_sub_right,real_inner_smul_right,ic,h1,if_true,zero_ne_one,one_ne_zero,if_false]
    simp only [sw _ _ (f r) (f u), real_inner_comm (destroy _ (f p) Ψ), real_inner_comm (destroy _ (f q) _)]
    ring
  --> ⊢ Gram (((fun p q r t => (∫ (y : Space), f p y * f r y) * ∑ s ∈ range 2, inner ℝ ((destroy s (f q)) Ψ) ((destroy s (f t)) Ψ)) + xG fun p q r u => …) - fun p q r t => (∑ s ∈ range 2, inner ℝ ((destroy s (f p)) Ψ) ((destroy s (f q)) Ψ)) * ∑ s ∈ range 2, inner ℝ ((destroy s (f r)) Ψ) ((destroy s (f t)) Ψ))
  · refine (gram_inner fun p q => E 0 0 p q+E 1 1 p q-(∑ s ∈ range 2, inner ℝ (destroy s (f p) Ψ) (destroy s (f q) Ψ))•Ψ).eq fun p q r u => ?_
    --> p q r u : N2  ⊢ (long)
    simp only [s2,Pi.add_apply,Pi.sub_apply,xG,inner_add_left,inner_add_right,inner_sub_left,inner_sub_right,real_inner_smul_left,real_inner_smul_right,EE,h1,if_true,zero_ne_one,one_ne_zero,if_false]
    simp only [E,ic,inner_create,destroy_destroy (f := f p) (g := f u),inner_neg_right,real_inner_comm (destroy _ (f p) Ψ)]; ring
  --> ⊢ Gram ((fun p q r t => (∫ (y : Space), f p y * f r y) * ∑ s ∈ range 2, inner ℝ ((destroy s (f q)) Ψ) ((destroy s (f t)) Ψ)) + xG fun p q r u => …)
  · refine (gram_inner fun p q => E 0 0 p q+E 1 1 p q).eq fun p q r u => ?_
    --> p q r u : N2  ⊢ inner ℝ (E 0 0 p q + E 1 1 p q) (E 0 0 r u + E 1 1 r u) = … p q r u
    simp only [s2,Pi.add_apply,xG,inner_add_left,inner_add_right,EE,if_true,zero_ne_one,one_ne_zero,if_false,destroy_destroy (f := f p) (g := f u),inner_neg_right]; ring
  --> ⊢ Gram (((3 • fun p q r t => (∫ (y : Space), f p y * f r y) * ∑ s ∈ range 2, inner ℝ ((destroy s (f q)) Ψ) ((destroy s (f t)) Ψ)) - xG fun p q r u => …) - 2 • xG (xR fun p q r u => ∑ s ∈ range 2, ∑ t ∈ range 2, inner ℝ ((destroy t (f q)) ((destroy s (f p)) Ψ)) ((destroy t (f u)) ((destroy s (f r)) Ψ))))
  · have g := (gram_inner (E 0 1)).add (gram_inner (E 1 0))
    --> g : Gram ((fun p q r s => inner ℝ (E 0 1 p q) (E 0 1 r s)) + fun p q r s => inner ℝ (E 1 0 p q) (E 1 0 r s))
    refine ((gram_inner fun p q => E 0 0 p q-E 1 1 p q).add (g.add g)).eq fun p q r u => ?_
    --> p q r u : N2
    --> ⊢ ((fun p q r s => inner ℝ (E 0 0 p q - E 1 1 p q) (E 0 0 r s - E 1 1 r s)) + (((fun p q r s => inner ℝ (E 0 1 p q) (E 0 1 r s)) + fun p q r s => inner ℝ (E 1 0 p q) (E 1 0 r s)) + ((fun p q r s => inner ℝ (E 0 1 p q) (E 0 1 r s)) + fun p q r s => inner ℝ (E 1 0 p q) (E 1 0 r s)))) p q r u = … p q r u
    simp only [s2,Pi.add_apply,Pi.sub_apply,Pi.smul_apply,smul_eq_mul,xG,xR,inner_sub_left,inner_sub_right,EE,if_true,zero_ne_one,one_ne_zero,if_false,destroy_destroy (f := f p) (g := f u),inner_neg_right]; ring
end
end

-- Module Wick
section
noncomputable section
open Finset Real QM Numerics
lemma int_pg (n : ℕ) {a : ℝ} (ha : 0<a) : Integrable fun x : ℝ => x^n * exp (-a*x^2) := by
  simpa using integrable_rpow_mul_exp_neg_mul_sq ha (s := n) (by have := n.cast_nonneg (α := ℝ); linarith)
lemma gm_rec (n : ℕ) : ∫ x : ℝ, x^(n+1)*exp (-1*x^2) = n/2 * ∫ x : ℝ, x^(n-1)*exp (-1*x^2) := by
  have i := fun n => int_pg n one_pos
  --> i : ∀ (n : ℕ), Integrable (fun x => x ^ n * rexp (-1 * x ^ 2)) volume
  have := integral_eq_zero_of_hasDerivAt_of_integrable (f := fun x : ℝ => x^n*exp (-1*x^2)) (f' := fun x => n*(x^(n-1)*exp (-1*x^2)) - 2*(x^(n+1)*exp (-1*x^2)))
    (fun x => ((hasDerivAt_pow n x).mul ((hasDerivAt_pow 2 x).const_mul (-1)).exp).congr_deriv (by simp; ring)) (((i _).const_mul _).sub ((i _).const_mul _)) (i n)
  --> this : ∫ (x : ℝ), ↑n * (x ^ (n - 1) * rexp (-1 * x ^ 2)) - 2 * (x ^ (n + 1) * rexp (-1 * x ^ 2)) = 0
  rw [integral_sub ((i _).const_mul _) ((i _).const_mul _), integral_const_mul, integral_const_mul] at this
  --> this : (↑n * ∫ (a : ℝ), a ^ (n - 1) * rexp (-1 * a ^ 2)) - 2 * ∫ (a : ℝ), a ^ (n + 1) * rexp (-1 * a ^ 2) = 0
  linarith
lemma gm_eq : ∀ n : ℕ, ∫ x : ℝ, x^n*exp (-1*x^2) = gm n
 | 0 => by rw [gm]; simpa using integral_gaussian 1
 | 1 => by rw [gm, gm_rec 0]; simp
 | n+2 => by rw [gm, gm_rec, Nat.add_sub_cancel, gm_eq n]; simp; left; ring
lemma gm_sc (n : ℕ) {a : ℝ} (ha : 0<a) : ∫ x : ℝ, x^n*exp (-a^2*x^2) = gm n / a^(n+1) := by
  have := Measure.integral_comp_mul_left (fun x : ℝ => x^n*exp (-1*x^2)) a
  --> this : ∫ (x : ℝ), (a * x) ^ n * rexp (-1 * (a * x) ^ 2) = |a⁻¹| • ∫ (y : ℝ), y ^ n * rexp (-1 * y ^ 2)
  rw [gm_eq, abs_of_pos (inv_pos.2 ha)] at this
  --> this : ∫ (x : ℝ), (a * x) ^ n * rexp (-1 * (a * x) ^ 2) = a⁻¹ • gm n
  simp only [mul_pow, mul_assoc, integral_const_mul, neg_mul, one_mul, smul_eq_mul] at this ⊢
  --> this : a ^ n * ∫ (a_1 : ℝ), a_1 ^ n * rexp (-(a ^ 2 * a_1 ^ 2)) = a⁻¹ * gm n
  --> ⊢ ∫ (x : ℝ), x ^ n * rexp (-(a ^ 2 * x ^ 2)) = gm n / a ^ (n + 1)
  rw [eq_div_iff (by positivity), pow_succ a n, ← mul_assoc, mul_comm _ (a^n), this]; /-> ⊢ a⁻¹ * gm n * a = gm n -/ field_simp
lemma wick1 (m n K : ℕ) (hK : n<K) {a b t A B : ℝ} (hA : 0<A) (hB : 0<B) (eB : B^2=b+t) (eA : A^2=a+b*t/(b+t)) :
    ∫ x : ℝ, ∫ y : ℝ, x^m*y^n*exp (-a*x^2-b*y^2-t*(x-y)^2) = (∑ j ∈ range K, wk 0 m j * wk 1 n j * (t/(A*B))^j) / (A^(m+1)*B^(n+1)) := by
  have h (x : ℝ) : ∫ y : ℝ, x^m*y^n*exp (-a*x^2-b*y^2-t*(x-y)^2) = ∑ j ∈ range (n+1), (n.choose j * (t/B^2)^j * (gm (n-j)/B^(n-j+1))) * (x^(m+j)*exp (-A^2*x^2)) := by
    rw [← integral_add_left_eq_self _ (t/B^2*x)]
    --> ⊢ ∫ (x_1 : ℝ), x ^ m * (t / B ^ 2 * x + x_1) ^ n * rexp (-a * x ^ 2 - b * (t / B ^ 2 * x + x_1) ^ 2 - t * (x - (t / B ^ 2 * x + x_1)) ^ 2) ∂volume = …
    have e (y : ℝ) : -a*x^2-b*(t/B^2*x+y)^2-t*(x-(t/B^2*x+y))^2 = -A^2*x^2 + -B^2*y^2 := by
      have : 0<b+t := by rw [← eB]; /-> ⊢ 0 < B ^ 2 -/ positivity
      rw [eA,eB]; field_simp; /-> ⊢ -(a * x ^ 2 * (b + t) ^ 2) - b * (x * t + (b + t) * y) ^ 2 - t * (x * (b + t) - (x * t + (b + t) * y)) ^ 2 = (b + t) * (-(x ^ 2 * (a * (b + t) + b * t)) + -((b + t) ^ 2 * y ^ 2)) -/ ring
    simp only [e, exp_add]
    --> ⊢ ∫ (x_1 : ℝ), x ^ m * (t / B ^ 2 * x + x_1) ^ n * (rexp (-A ^ 2 * x ^ 2) * rexp (-B ^ 2 * x_1 ^ 2)) ∂volume = …
    simp only [add_pow _ _ n, mul_sum, sum_mul, ← gm_sc _ hB]
    --> ⊢ ∫ (x_1 : ℝ), ∑ i ∈ range (n + 1), x ^ m * ((t / B ^ 2 * x) ^ i * x_1 ^ (n - i) * ↑(n.choose i)) * … ∂volume = ∑ x_1 ∈ range (n + 1), (↑(n.choose x_1) * (t / B ^ 2) ^ x_1 * ∫ (x : ℝ), x ^ (n - x_1) * rexp (-B ^ 2 * x ^ 2)) * (x ^ (m + x_1) * rexp (-A ^ 2 * x ^ 2))
    simp only [← integral_const_mul, ← integral_mul_const]
    --> ⊢ … = ∑ x_1 ∈ range (n + 1), ∫ (a : ℝ), ↑(n.choose x_1) * (t / B ^ 2) ^ x_1 * (a ^ (n - x_1) * rexp (-B ^ 2 * a ^ 2)) * …
    rw [← integral_finsetSum _ fun j _ => ((int_pg _ (by positivity)).const_mul _).mul_const _]
    --> ⊢ … = ∫ (a : ℝ), ∑ i ∈ range (n + 1), ↑(n.choose i) * (t / B ^ 2) ^ i * (a ^ (n - i) * rexp (-B ^ 2 * a ^ 2)) * (x ^ (m + i) * rexp (-A ^ 2 * x ^ 2))
    congr 1; ext y; refine sum_congr rfl fun j _ => ?_; /-> y : ℝ;  j : ℕ;  x✝ : j ∈ range (n + 1)  ⊢ x ^ m * ((t / B ^ 2 * x) ^ j * y ^ (n - j) * ↑(n.choose j)) * (rexp (-A ^ 2 * x ^ 2) * rexp (-B ^ 2 * y ^ 2)) = ↑(n.choose j) * (t / B ^ 2) ^ j * (y ^ (n - j) * rexp (-B ^ 2 * y ^ 2)) * (x ^ (m + j) * rexp (-A ^ 2 * x ^ 2)) -/ ring
  simp only [h]
  --> ⊢ ∫ (x : ℝ), ∑ j ∈ range (n + 1), ↑(n.choose j) * (t / B ^ 2) ^ j * (gm (n - j) / B ^ (n - j + 1)) * (x ^ (m + j) * rexp (-A ^ 2 * x ^ 2)) = …
  rw [integral_finsetSum _ fun j _ => (int_pg _ (by positivity)).const_mul _, ← sum_subset (range_mono (show n+1≤K from hK)), sum_div]
  --> ⊢ ∑ i ∈ range (n + 1), ∫ (a : ℝ), ↑(n.choose i) * (t / B ^ 2) ^ i * (gm (n - i) / B ^ (n - i + 1)) * (a ^ (m + i) * rexp (-A ^ 2 * a ^ 2)) = ∑ i ∈ range (n + 1), wk 0 m i * wk 1 n i * (t / (A * B)) ^ i / (A ^ (m + 1) * B ^ (n + 1))
  · refine sum_congr rfl fun j hj => ?_
    --> j : ℕ;  hj : j ∈ range (n + 1)
    --> ⊢ ∫ (a : ℝ), ↑(n.choose j) * (t / B ^ 2) ^ j * (gm (n - j) / B ^ (n - j + 1)) * (a ^ (m + j) * rexp (-A ^ 2 * a ^ 2)) = wk 0 m j * wk 1 n j * (t / (A * B)) ^ j / (A ^ (m + 1) * B ^ (n + 1))
    obtain ⟨k,rfl⟩ := Nat.exists_eq_add_of_le (mem_range_succ_iff.1 hj)
    --> k : ℕ;  hK : j + k < K
    --> h : ∀ (x : ℝ), ∫ (y : ℝ), x ^ m * y ^ (j + k) * … = ∑ j_1 ∈ range (j + k + 1), ↑((j + k).choose j_1) * (t / B ^ 2) ^ j_1 * (gm (j + k - j_1) / B ^ (j + k - j_1 + 1)) * (x ^ (m + j_1) * rexp (-A ^ 2 * x ^ 2))
    --> hj : j ∈ range (j + k + 1)
    --> ⊢ ∫ (a : ℝ), ↑((j + k).choose j) * (t / B ^ 2) ^ j * (gm (j + k - j) / B ^ (j + k - j + 1)) * … = wk 0 m j * wk 1 (j + k) j * (t / (A * B)) ^ j / (A ^ (m + 1) * B ^ (j + k + 1))
    rw [integral_const_mul, gm_sc _ hA]; simp [wk, div_pow, mul_pow]; field_simp; /-> ⊢ ↑((j + k).choose j) * t ^ j * gm k * gm (m + j) * A ^ j * B ^ j * A ^ (m + 1) * B ^ (j + k + 1) = ↑((j + k).choose j) * t ^ j * (B ^ 2) ^ j * gm k * B ^ (k + 1) * gm (m + j) * A ^ (m + j + 1) -/ ring
  --> ⊢ ∀ x ∈ range K, x ∉ range (n + 1) → wk 0 m x * wk 1 n x * (t / (A * B)) ^ x = 0
  · intro j _ hj; /-> j : ℕ;  a✝ : j ∈ range K;  hj : j ∉ range (n + 1)  ⊢ wk 0 m j * wk 1 n j * (t / (A * B)) ^ j = 0 -/ simp [wk, Nat.choose_eq_zero_of_lt (show n<j by simpa using hj)]
lemma int_prod3 (f : Fin 3 → ℝ → ℝ) : ∫ x : Space, ∏ k, f k (x k) = ∏ k, ∫ x, f k x := by
  rw [← integral_fintype_prod_volume_eq_prod, ← (PiLp.volume_preserving_toLp (Fin 3)).integral_comp (MeasurableEquiv.toLp 2 _).measurableEmbedding]
lemma diag2 (K : ℕ) (F : ℕ → ℕ → ℝ) (h : ∀ x y, K≤x+y → F x y=0) : ∑ x ∈ range K, ∑ y ∈ range K, F x y = ∑ j ∈ range K, ∑ x ∈ range (j+1), F x (j-x) := by
  rw [sum_range_diag_flip]
  exact sum_congr rfl fun x _ => (sum_subset (range_mono (by omega)) fun y _ hy => h _ _ (by simp at hy; omega)).symm
lemma diag3 (K : ℕ) (F : ℕ → ℕ → ℕ → ℝ) (h : ∀ x y z, K≤x+y+z → F x y z=0) : ∑ x ∈ range K, ∑ y ∈ range K, ∑ z ∈ range K, F x y z = ∑ j ∈ range K, ∑ x ∈ range (j+1), ∑ y ∈ range (j-x+1), F x y (j-x-y) := by
  rw [sum_congr rfl fun x _ => diag2 K (F x) fun y z _ => h _ _ _ (by omega)]
  --> ⊢ ∑ x ∈ range K, ∑ j ∈ range K, ∑ x_1 ∈ range (j + 1), F x x_1 (j - x_1) = …
  exact diag2 _ _ fun x y _ => sum_eq_zero fun z _ => h _ _ _ (by omega)
def rk (m n j : ℕ) (a b t : ℝ) : ℝ := t^j / √(b+t)^(n+j+3) / √(a+b*t/(b+t))^(m+j+3)
def w3 (t : ℕ) (e : ℕ → ℕ) (x y z : ℕ) : ℝ := wk t (e 0) x * wk t (e 1) y * wk t (e 2) z
lemma wick3 (e f : ℕ → ℕ) (K : ℕ) (hK : f 0+f 1+f 2<K) {a b t : ℝ} (ha : 0<a) (hb : 0<b) (ht : 0≤t) :
    ∫ x : Space, ∫ y : Space, (mon e x*exp (-a*‖x‖^2))*(mon f y*exp (-b*‖y‖^2))*exp (-t*‖x-y‖^2) =
    ∑ j ∈ range K, rk (e 0+e 1+e 2) (f 0+f 1+f 2) j a b t * ∑ x ∈ range (j+1), ∑ y ∈ range (j-x+1), w3 0 e x y (j-x-y) * w3 1 f x y (j-x-y) := by
  let F (k : Fin 3) (x y : ℝ) := x^e k*y^f k*exp (-a*x^2-b*y^2-t*(x-y)^2)
  have h (x y : Space) : (mon e x*exp (-a*‖x‖^2))*(mon f y*exp (-b*‖y‖^2))*exp (-t*‖x-y‖^2) = ∏ k, F k (x k) (y k) := by
    simp only [F, prod_mul_distrib, ← exp_sum, mon, EuclideanSpace.real_norm_sq_eq, sum_sub_distrib, ← mul_sum, PiLp.sub_apply]
    --> ⊢ x.ofLp 0 ^ e 0 * x.ofLp 1 ^ e 1 * x.ofLp 2 ^ e 2 * rexp (-a * ∑ x_1, x.ofLp x_1 ^ 2) * (y.ofLp 0 ^ f 0 * y.ofLp 1 ^ f 1 * y.ofLp 2 ^ f 2 * rexp (-b * ∑ x, y.ofLp x ^ 2)) * rexp (-t * ∑ i, (x.ofLp i - y.ofLp i) ^ 2) = ((∏ x_1, x.ofLp x_1 ^ e ↑x_1) * ∏ x, y.ofLp x ^ f ↑x) * rexp (-a * ∑ x_1, x.ofLp x_1 ^ 2 - b * ∑ x, y.ofLp x ^ 2 - t * ∑ i, (x.ofLp i - y.ofLp i) ^ 2)
    simp [Fin.prod_univ_three, exp_sub, exp_neg]; /-> ⊢ … * (rexp (a * ∑ x_1, x.ofLp x_1 ^ 2))⁻¹ * (… * (rexp (b * ∑ x, y.ofLp x ^ 2))⁻¹) * (rexp (t * ∑ i, (x.ofLp i - y.ofLp i) ^ 2))⁻¹ = x.ofLp 0 ^ e 0 * x.ofLp 1 ^ e 1 * x.ofLp 2 ^ e 2 * (y.ofLp 0 ^ f 0 * y.ofLp 1 ^ f 1 * y.ofLp 2 ^ f 2) * ((rexp (a * ∑ x_1, x.ofLp x_1 ^ 2))⁻¹ / rexp (b * ∑ x, y.ofLp x ^ 2) / rexp (t * ∑ i, (x.ofLp i - y.ofLp i) ^ 2)) -/ ring
  simp only [h, fun x : Space => int_prod3 fun k => F k (x k)]
  --> ⊢ ∫ (x : Space), ∏ x_1, ∫ (x_2 : ℝ), F x_1 (x.ofLp x_1) x_2 = …
  rw [int_prod3 fun k x => ∫ y, F k x y]
  --> ⊢ ∏ k, ∫ (x : ℝ) (y : ℝ), F k x y = …
  have hA : 0<a+b*t/(b+t) := by positivity
  have hB : 0<b+t := by positivity
  rw [prod_congr rfl fun (k : Fin 3) _ => wick1 (e k) (f k) K (by fin_cases k <;> simp <;> omega) (sqrt_pos.2 hA) (sqrt_pos.2 hB) (sq_sqrt hB.le) (sq_sqrt hA.le)]
  --> ⊢ ∏ k, (∑ j ∈ range K, wk 0 (e ↑k) j * wk 1 (f ↑k) j * (t / (√(a + b * t / (b + t)) * √(b + t))) ^ j) / (√(a + b * t / (b + t)) ^ (e ↑k + 1) * √(b + t) ^ (f ↑k + 1)) = …
  have := diag3 K (fun x y z => rk (e 0+e 1+e 2) (f 0+f 1+f 2) (x+y+z) a b t * (w3 0 e x y z * w3 1 f x y z)) (fun x y z h => by
    --> x y z : ℕ;  h : K ≤ x + y + z
    --> ⊢ rk (e 0 + e 1 + e 2) (f 0 + f 1 + f 2) (x + y + z) a b t * (w3 0 e x y z * w3 1 f x y z) = 0
    rcases (by omega : f 0<x ∨ f 1<y ∨ f 2<z) with h|h|h <;> simp [w3,wk,Nat.choose_eq_zero_of_lt h])
  --> this : ∑ x ∈ range K, ∑ y ∈ range K, ∑ z ∈ range K, rk (e 0 + e 1 + e 2) (f 0 + f 1 + f 2) (x + y + z) a b t * (w3 0 e x y z * w3 1 f x y z) = ∑ j ∈ range K, ∑ x ∈ range (j + 1), ∑ y ∈ range (j - x + 1), rk (e 0 + e 1 + e 2) (f 0 + f 1 + f 2) (x + y + (j - x - y)) a b t * (w3 0 e x y (j - x - y) * w3 1 f x y (j - x - y))
  refine Eq.trans ?_ (this.trans ?_)
  --> ⊢ … = ∑ x ∈ range K, ∑ y ∈ range K, ∑ z ∈ range K, rk (e 0 + e 1 + e 2) (f 0 + f 1 + f 2) (x + y + z) a b t * (w3 0 e x y z * w3 1 f x y z)
  · rw [Fin.prod_univ_three, mul_assoc]; simp only [sum_div]; rw [sum_mul_sum, sum_mul_sum]; simp only [mul_sum]
    refine sum_congr rfl fun x _ => sum_congr rfl fun y _ => sum_congr rfl fun z _ => ?_
    --> x : ℕ;  x✝² : x ∈ range K;  y : ℕ;  x✝¹ : y ∈ range K;  z : ℕ;  x✝ : z ∈ range K
    --> ⊢ wk 0 (e ↑0) x * wk 1 (f ↑0) x * … ^ x / (√(a + b * t / (b + t)) ^ (e ↑0 + 1) * √(b + t) ^ (f ↑0 + 1)) * (wk 0 (e ↑1) y * wk 1 (f ↑1) y * (t / (√(a + b * t / (b + t)) * √(b + t))) ^ y / (√(a + b * t / (b + t)) ^ (e ↑1 + 1) * √(b + t) ^ (f ↑1 + 1)) * (wk 0 (e ↑2) z * wk 1 (f ↑2) z * (t / (√(a + b * t / (b + t)) * √(b + t))) ^ z / (√(a + b * t / (b + t)) ^ (e ↑2 + 1) * √(b + t) ^ (f ↑2 + 1)))) = …
    simp only [rk,w3,Fin.val_zero,Fin.val_one,Fin.val_two]
    generalize √(b+t)=B; generalize √(a+b*t/(b+t))=A; /-> B A : ℝ  ⊢ (long) -/ ring
  --> ⊢ ∑ j ∈ range K, ∑ x ∈ range (j + 1), ∑ y ∈ range (j - x + 1), rk (e 0 + e 1 + e 2) (f 0 + f 1 + f 2) (x + y + (j - x - y)) a b t * (w3 0 e x y (j - x - y) * w3 1 f x y (j - x - y)) = …
  · simp only [mul_sum]
    --> ⊢ … = ∑ x ∈ range K, ∑ x_1 ∈ range (x + 1), ∑ i ∈ range (x - x_1 + 1), rk (e 0 + e 1 + e 2) (f 0 + f 1 + f 2) x a b t * (w3 0 e x_1 i (x - x_1 - i) * w3 1 f x_1 i (x - x_1 - i))
    refine sum_congr rfl fun j _ => sum_congr rfl fun x hx => sum_congr rfl fun y hy => ?_
    --> j : ℕ;  x✝ : j ∈ range K;  x : ℕ;  hx : x ∈ range (j + 1);  y : ℕ;  hy : y ∈ range (j - x + 1)
    --> ⊢ … = rk (e 0 + e 1 + e 2) (f 0 + f 1 + f 2) j a b t * (w3 0 e x y (j - x - y) * w3 1 f x y (j - x - y))
    rw [show x+y+(j-x-y)=j by simp at hx hy; /-> hx : x ≤ j;  hy : y ≤ j - x -/ omega]
lemma comm13 {α β γ δ} (s : Finset α) (t : Finset β) (u : β → Finset γ) (v : β → γ → Finset δ) (F : α → β → γ → δ → ℝ) : ∑ a ∈ s, ∑ b ∈ t, ∑ c ∈ u b, ∑ d ∈ v b c, F a b c d = ∑ b ∈ t, ∑ c ∈ u b, ∑ d ∈ v b c, ∑ a ∈ s, F a b c d := by
  rw [sum_comm]; refine sum_congr rfl fun _ _ => ?_; rw [sum_comm]; /-> x✝¹ : β;  x✝ : x✝¹ ∈ t  ⊢ ∑ y ∈ u x✝¹, ∑ x ∈ s, ∑ d ∈ v x✝¹ y, F x x✝¹ y d = ∑ c ∈ u x✝¹, ∑ d ∈ v x✝¹ c, ∑ a ∈ s, F a x✝¹ c d -/ exact sum_congr rfl fun _ _ => sum_comm
lemma UV_eq (t j x y : ℕ) {l m L M : ℕ} (hl : l<LN) (hL : L<LN) (hm : m<2*l+1) (hM : M<2*L+1) (h : x+y≤j) :
    UV t j (l*l+m) (L*L+M) x y = ∑ p ∈ yT l m ×ˢ yT L M, yC l m p.1 * yC L M p.2 * w3 t (yE l m p.1 + yE L M p.2) x y (j-x-y) := by
  have q : ∀ l<7, ∀ m<2*l+1, isq (l*l+m)=l := by decide
  simp only [UV, if_pos h, q l hl m hm, q L hL M hM, Nat.add_sub_cancel_left, sum_product, mul_assoc (yC _ _ _), ← mul_sum]
  --> ⊢ UV0 t l m L M x y (j - x - y) = ∑ x_1 ∈ yT l m, yC l m x_1 * ∑ i ∈ yT L M, yC L M i * w3 t (yE l m x_1 + yE L M i) x y (j - x - y)
  simp only [yT, sum_sigma, sum_product]; rfl
lemma wickY {l₁ l₂ l₃ l₄ m n o p : ℕ} (h1 : l₁<LN) (h2 : l₂<LN) (h3 : l₃<LN) (h4 : l₄<LN) (hm : m<2*l₁+1) (hn : n<2*l₂+1) (ho : o<2*l₃+1) (hp : p<2*l₄+1) {a b t : ℝ} (ha : 0<a) (hb : 0<b) (ht : 0≤t) :
    ∫ x : Space, ∫ y : Space, (YY l₁ m x*YY l₃ o x*exp (-a*‖x‖^2))*(YY l₂ n y*YY l₄ p y*exp (-b*‖y‖^2))*exp (-t*‖x-y‖^2) =
    ∑ j ∈ range KK, rk (l₁+l₃) (l₂+l₄) j a b t * ang j l₁ l₂ l₃ l₄ m n o p := by
  have e {l m L M : ℕ} (hl : l<LN) (hL : L<LN) (hm : m<2*l+1) (hM : M<2*L+1) (x : Space) (z : ℝ) : YY l m x*YY L M x*z = ∑ p ∈ yT l m ×ˢ yT L M, yC l m p.1 * yC L M p.2 * (mon (yE l m p.1 + yE L M p.2) x*z) := by
    rw [YY_eq hl hm, YY_eq hL hM, sum_mul_sum, ← sum_product', sum_mul]
    --> ⊢ ∑ i ∈ yT l m ×ˢ yT L M, yC l m i.1 * mon (yE l m i.1) x * (yC L M i.2 * mon (yE L M i.2) x) * z = …
    refine sum_congr rfl fun _ _ => ?_; simp only [mon, Pi.add_apply]; ring
  have d {l m L M : ℕ} (hm : m<2*l+1) (hM : M<2*L+1) {p} (h : p ∈ yT l m ×ˢ yT L M) : (yE l m p.1 + yE L M p.2) 0+(yE l m p.1 + yE L M p.2) 1+(yE l m p.1 + yE L M p.2) 2 = l+L := by
    have := yE_deg hm (mem_product.1 h).1; have := yE_deg hM (mem_product.1 h).2; simp only [Pi.add_apply]; /-> this✝ : yE l m p.1 0 + yE l m p.1 1 + yE l m p.1 2 = l;  this : yE L M p.2 0 + yE L M p.2 1 + yE L M p.2 2 = L  ⊢ yE l m p.1 0 + yE L M p.2 0 + (yE l m p.1 1 + yE L M p.2 1) + (yE l m p.1 2 + yE L M p.2 2) = l + L -/ omega
  simp only [e h1 h3 hm ho, e h2 h4 hn hp]
  --> ⊢ ∫ (x : Space) (y : Space), ((∑ p ∈ yT l₁ m ×ˢ yT l₃ o, yC l₁ m p.1 * yC l₃ o p.2 * (mon (yE l₁ m p.1 + yE l₃ o p.2) x * rexp (-a * ‖x‖ ^ 2))) * ∑ p_1 ∈ yT l₂ n ×ˢ yT l₄ p, yC l₂ n p_1.1 * yC l₄ p p_1.2 * (mon (yE l₂ n p_1.1 + yE l₄ p p_1.2) y * rexp (-b * ‖y‖ ^ 2))) * rexp (-t * ‖x - y‖ ^ 2) = …
  rw [interaction_sum_sum (K := fun x => exp (-t*‖x‖^2)) (gw ht) _ _ _ _ (fun _ _ => by unfold mon; fun_prop (disch := positivity)) (fun _ _ => by unfold mon; /-> x✝¹ : YI × YI;  x✝ : x✝¹ ∈ yT l₂ n ×ˢ yT l₄ p  ⊢ Rapid fun y => y.ofLp 0 ^ (yE l₂ n x✝¹.1 + yE l₄ p x✝¹.2) 0 * y.ofLp 1 ^ (yE l₂ n x✝¹.1 + yE l₄ p x✝¹.2) 1 * y.ofLp 2 ^ (yE l₂ n x✝¹.1 + yE l₄ p x✝¹.2) 2 * rexp (-b * ‖y‖ ^ 2) -/ fun_prop (disch := positivity))]
  --> ⊢ ∑ i ∈ yT l₁ m ×ˢ yT l₃ o, yC l₁ m i.1 * yC l₃ o i.2 * ∑ j ∈ yT l₂ n ×ˢ yT l₄ p, yC l₂ n j.1 * yC l₄ p j.2 * ∫ (x : Space) (y : Space), mon (yE l₁ m i.1 + yE l₃ o i.2) x * rexp (-a * ‖x‖ ^ 2) * (mon (yE l₂ n j.1 + yE l₄ p j.2) y * rexp (-b * ‖y‖ ^ 2)) * rexp (-t * ‖x - y‖ ^ 2) = …
  rw [sum_congr rfl fun u hu => by rw [sum_congr rfl fun v hv => by rw [wick3 _ _ KK (by rw [d hn hp hv]; simp only [LN,KK] at *; omega) ha hb ht, d hm ho hu, d hn hp hv]]]
  --> ⊢ ∑ u ∈ yT l₁ m ×ˢ yT l₃ o, yC l₁ m u.1 * yC l₃ o u.2 * ∑ v ∈ yT l₂ n ×ˢ yT l₄ p, yC l₂ n v.1 * yC l₄ p v.2 * ∑ j ∈ range KK, rk (l₁ + l₃) (l₂ + l₄) j a b t * ∑ x ∈ range (j + 1), ∑ y ∈ range (j - x + 1), w3 0 (yE l₁ m u.1 + yE l₃ o u.2) x y (j - x - y) * w3 1 (yE l₂ n v.1 + yE l₄ p v.2) x y (j - x - y) = …
  simp only [mul_sum, ang]
  rw [← sum_product', comm13]
  refine sum_congr rfl fun j _ => sum_congr rfl fun x hx => sum_congr rfl fun y hy => ?_
  --> j : ℕ;  x✝ : j ∈ range KK;  x : ℕ;  hx : x ∈ range (j + 1);  y : ℕ;  hy : y ∈ range (j - x + 1)
  --> ⊢ ∑ a_1 ∈ (yT l₁ m ×ˢ yT l₃ o) ×ˢ yT l₂ n ×ˢ yT l₄ p, yC l₁ m a_1.1.1 * yC l₃ o a_1.1.2 * (yC l₂ n a_1.2.1 * yC l₄ p a_1.2.2 * (rk (l₁ + l₃) (l₂ + l₄) j a b t * (w3 0 (yE l₁ m a_1.1.1 + yE l₃ o a_1.1.2) x y (j - x - y) * w3 1 (yE l₂ n a_1.2.1 + yE l₄ p a_1.2.2) x y (j - x - y)))) = rk (l₁ + l₃) (l₂ + l₄) j a b t * (UV 0 j (l₁ * l₁ + m) (l₃ * l₃ + o) x y * UV 1 j (l₂ * l₂ + n) (l₄ * l₄ + p) x y)
  have : x+y≤j := by simp at hx hy; omega
  rw [UV_eq _ _ _ _ h1 h3 hm ho this, UV_eq _ _ _ _ h2 h4 hn hp this, sum_mul_sum, ← sum_product', mul_sum]
  --> ⊢ … = ∑ i ∈ (yT l₁ m ×ˢ yT l₃ o) ×ˢ yT l₂ n ×ˢ yT l₄ p, rk (l₁ + l₃) (l₂ + l₄) j a b t * (yC l₁ m i.1.1 * yC l₃ o i.1.2 * w3 0 (yE l₁ m i.1.1 + yE l₃ o i.1.2) x y (j - x - y) * (yC l₂ n i.2.1 * yC l₄ p i.2.2 * w3 1 (yE l₂ n i.2.1 + yE l₄ p i.2.2) x y (j - x - y)))
  exact sum_congr rfl fun _ _ => by ring
end
end

-- Module Om
def Om.Facts : Prop :=
  (((0 : ℝ) < (Numerics.«mK»)) ∧ (((0 : ℝ) < (Numerics.«dK»)) ∧ (((Numerics.«og» (0 : ℕ)) = (0 : ℝ)) ∧ ((Numerics.«og» ((Numerics.«NO») + (1 : ℕ))) = (0 : ℝ))))) ∧
  (∀ «j» : ℕ, «j» < (Numerics.«NT») → ((0 : ℝ) ≤ (Numerics.«ot» «j»))) ∧
  (∀ «i» : ℕ, «i» < ((Numerics.«NO») + (1 : ℕ)) → (((0 : ℝ) ≤ (Numerics.«og» «i»)) ∧ ((1 : ℝ) ≤ ((Numerics.«oB» «i») * (if («i» < (Numerics.«NO»)) then ((max (0 : ℝ) (((1 : ℝ) / (Numerics.«og» («i» + (1 : ℕ)))) - (Numerics.«soft» (Numerics.«mK») (Numerics.«og» «i»)))) + (Numerics.«dK»)) else (Numerics.«dK»)))))) ∧
  True
section
noncomputable section
open Finset Real QM Numerics
lemma soft_eq (m r : ℝ) : soft m r = softCoulomb m r := (softCoulomb_eq_boys m r).symm
def idx (g : ℕ → ℝ) (M : ℕ) (r : ℝ) : ℕ := Nat.findGreatest (fun i => g i<r) M
lemma idx_le (g M r) : idx g M r ≤ M := Nat.findGreatest_le _
lemma idx_lo {g : ℕ → ℝ} (M) {r} (h : g 0<r) : g (idx g M r)<r := Nat.findGreatest_spec (P := fun i => g i<r) (Nat.zero_le _) h
lemma idx_hi {g M r} (h : idx g M r<M) : r≤g (idx g M r+1) := not_lt.1 (Nat.findGreatest_is_greatest (P := fun i => g i<r) (Nat.lt_succ_self _) h)
lemma cell_le {n f P} (h : ∀ r₀, Minorant r₀ n f P) {r R x : ℝ} (h0 : 0≤r) (h1 : r<x) (h2 : R=0 ∨ x≤R) : P r R 0+∑ k ∈ range n, min 0 (P r R (k+1)) ≤ f x :=
  Minorant.le (g := fun i => if i=0 then r else R) (m := 1) (h _) (by simp) one_pos h0 (by linarith) h1.le h2
lemma idx_hi' {g : ℕ → ℝ} {M} (h : g (M+1)=0) (r) : g (idx g M r+1)=0 ∨ r≤g (idx g M r+1) :=
  (idx_le g M r).eq_or_lt.imp (fun e => by rwa [e]) idx_hi
def Omg (r : ℝ) := ∑ j ∈ range NT, oc j*exp (-ot j*r^2)
def SS (r : ℝ) := 1/r-softCoulomb mK r+dK
lemma SS_pos (F : Om.Facts) {r} (h : 0<r) : 0<SS r := by
  have := softCoulomb_le mK h; have := F.1.2.1; unfold SS; /-> this✝ : softCoulomb mK r ≤ 1 / r;  this : 0 < dK  ⊢ 0 < 1 / r - softCoulomb mK r + dK -/ linarith
lemma Omg_ge (F : Om.Facts) {r} (h : 0<r) : 1≤Omg r*SS r := by
  have hp := SS_pos F h
  --> hp : 0 < SS r
  obtain ⟨⟨hm,hd,h0,hl⟩,ht,hc,-⟩ := F
  --> hm : 0 < mK;  hd : 0 < dK;  h0 : og 0 = 0;  hl : og (NO + 1) = 0;  ht : ∀ j < NT, 0 ≤ ot j
  --> hc : ∀ i < NO + 1, 0 ≤ og i ∧ 1 ≤ oB i * if i < NO then max 0 (1 / og (i + 1) - soft mK (og i)) + dK else dK
  have lo := idx_lo (g := og) NO (h0.trans_lt h)
  --> lo : og (idx og NO r) < r
  obtain ⟨a,b⟩ := hc _ (Nat.lt_succ_of_le (idx_le og NO r))
  --> a : 0 ≤ og (idx og NO r)
  --> b : 1 ≤ oB (idx og NO r) * if idx og NO r < NO then max 0 (1 / og (idx og NO r + 1) - soft mK (og (idx og NO r))) + dK else dK
  have c : oB (idx og NO r) ≤ Omg r := cell_le (n := 3) (f := Omg) (P := oP) (fun _ => Minorant.sum fun j hj => by
      --> j : ℕ;  hj : j < NT
      --> ⊢ Minorant x✝ 3 (fun x => oc j * rexp (-ot j * x ^ 2)) fun r R k => if ot j = 0 then if k = 0 then oc j else 0 else qm_below_gaussian (oc j) (ot j) 3 r R k
      by_cases e : ot j=0
      --> e : ot j = 0
      · simp only [if_pos e]; intro _ _ _ _ _ _ _ _; /-> a✝⁴ : 0 ≤ x✝¹;  a✝³ : x✝¹ ≤ r✝;  a✝² : 0 < x✝;  a✝¹ : r✝ ≤ x✝;  a✝ : r✝ < R✝ → x✝ ≤ R✝  ⊢ ∑ k ∈ range (3 + 1), (fun r R k => if k = 0 then oc j else 0) r✝ R✝ k * (if r✝ < R✝ then (x✝ ^ 2 - r✝ ^ 2) / (R✝ ^ 2 - r✝ ^ 2) else 0) ^ k ≤ … x✝ -/ simp [e]
      --> e : ¬ot j = 0
      · simp only [if_neg e]; exact minorant_gaussian (oc j) (ht j hj)) a lo (idx_hi' hl r)
  have s := softCoulomb_le mK h
  --> s : softCoulomb mK r ≤ 1 / r
  refine b.trans (mul_le_mul_of_nonneg' c ?_ (by split_ifs <;> positivity) (le_trans ?_ c))
  --> ⊢ (if idx og NO r < NO then max 0 (1 / og (idx og NO r + 1) - soft mK (og (idx og NO r))) + dK else dK) ≤ SS r
  · unfold SS; split_ifs with hi
    --> hi : idx og NO r < NO
    --> ⊢ max 0 (1 / og (idx og NO r + 1) - soft mK (og (idx og NO r))) + dK ≤ 1 / r - softCoulomb mK r + dK
    · have := one_div_le_one_div_of_le h (idx_hi hi)
      --> this : 1 / og (idx og NO r + 1) ≤ 1 / r
      have : softCoulomb mK r ≤ soft mK (og (idx og NO r)) := by
        rw [soft, softCoulomb_eq_boys]; /-> ⊢ 2 * mK / √π * boys 0 (mK ^ 2 * r ^ 2) ≤ 2 * mK / √π * boys 0 (mK ^ 2 * og (idx og NO r) ^ 2) -/ exact mul_le_mul_of_nonneg_left (boys_antitone 0 (by gcongr)) (by positivity)
      gcongr ?_ + _; /-> ⊢ max 0 (1 / og (idx og NO r + 1) - soft mK (og (idx og NO r))) ≤ 1 / r - softCoulomb mK r -/ exact max_le (by linarith) (by linarith)
    --> hi : ¬idx og NO r < NO  ⊢ dK ≤ 1 / r - softCoulomb mK r + dK
    · linarith
  --> ⊢ 0 ≤ oB (idx og NO r)
  · exact nonneg_of_mul_nonneg_left (zero_le_one.trans b) (by split_ifs <;> positivity)
lemma mom_deriv {a : ℝ} (ha : 0<a) (r : ℝ) : ∀ n, HasDerivAt (mom n a) (r^n*exp (-a*r^2)) r ∧ mom n a 0=0
 | 0 => by
  --> ⊢ HasDerivAt (mom 0 a) (r ^ 0 * rexp (-a * r ^ 2)) r ∧ mom 0 a 0 = 0
  have e : mom 0 a = fun r => √π/(2*√a)*(2/√π*∫ t in (0:ℝ)..√a*r, exp (-t^2)) := by ext r; rw [mom,imom]; /-> ⊢ (if 0 = 0 then √π / (2 * √a) * erf (√a * r) else if 0 = 1 then (1 - rexp (-a * r ^ 2)) / (2 * a) else ((↑0 - 1) * imom (0 - 2) a r (rexp (-a * r ^ 2)) - r ^ (0 - 1) * rexp (-a * r ^ 2)) / (2 * a)) = … -/ rfl
  rw [e]; refine ⟨?_, by simp⟩
  refine (((((show Continuous fun t : ℝ => exp (-t^2) by fun_prop).integral_hasStrictDerivAt 0 _).hasDerivAt.comp r ((hasDerivAt_id r).const_mul √a)).const_mul _).const_mul _).congr_deriv ?_
  --> ⊢ √π / (2 * √a) * (2 / √π * (rexp (-(√a * id r) ^ 2) * (√a * 1))) = r ^ 0 * rexp (-a * r ^ 2)
  simp [mul_pow, ha.le]; /-> ⊢ √π / (2 * √a) * (2 / √π * (rexp (-(a * r ^ 2)) * √a)) = rexp (-(a * r ^ 2)) -/ field_simp
 | 1 => by
  --> ⊢ HasDerivAt (mom 1 a) (r ^ 1 * rexp (-a * r ^ 2)) r ∧ mom 1 a 0 = 0
  have e : mom 1 a = fun r => (1-exp (-a*r^2))/(2*a) := by ext r; rw [mom,imom]; /-> ⊢ (if 1 = 0 then √π / (2 * √a) * erf (√a * r) else if 1 = 1 then (1 - rexp (-a * r ^ 2)) / (2 * a) else ((↑1 - 1) * imom (1 - 2) a r (rexp (-a * r ^ 2)) - r ^ (1 - 1) * rexp (-a * r ^ 2)) / (2 * a)) = (1 - rexp (-a * r ^ 2)) / (2 * a) -/ rfl
  rw [e]; /-> ⊢ HasDerivAt (fun r => (1 - rexp (-a * r ^ 2)) / (2 * a)) (r ^ 1 * rexp (-a * r ^ 2)) r ∧ (fun r => (1 - rexp (-a * r ^ 2)) / (2 * a)) 0 = 0 -/ exact ⟨((((hasDerivAt_pow 2 r).const_mul (-a)).exp.const_sub 1).div_const _).congr_deriv (by simp; field_simp), by simp⟩
 | n+2 => by
  --> ⊢ HasDerivAt (mom (n + 2) a) (r ^ (n + 2) * rexp (-a * r ^ 2)) r ∧ mom (n + 2) a 0 = 0
  have e : mom (n+2) a = fun r => ((n+2-1)*mom n a r-r^(n+1)*exp (-a*r^2))/(2*a) := by ext r; rw [mom,imom]; /-> ⊢ (if n + 2 = 0 then √π / (2 * √a) * erf (√a * r) else if n + 2 = 1 then (1 - rexp (-a * r ^ 2)) / (2 * a) else ((↑(n + 2) - 1) * imom (n + 2 - 2) a r (rexp (-a * r ^ 2)) - r ^ (n + 2 - 1) * rexp (-a * r ^ 2)) / (2 * a)) = … -/ simp [mom]
  obtain ⟨h,z⟩ := mom_deriv ha r n
  --> h : HasDerivAt (mom n a) (r ^ n * rexp (-a * r ^ 2)) r;  z : mom n a 0 = 0
  rw [e]; /-> ⊢ HasDerivAt (fun r => ((↑n + 2 - 1) * mom n a r - r ^ (n + 1) * rexp (-a * r ^ 2)) / (2 * a)) (r ^ (n + 2) * rexp (-a * r ^ 2)) r ∧ (fun r => ((↑n + 2 - 1) * mom n a r - r ^ (n + 1) * rexp (-a * r ^ 2)) / (2 * a)) 0 = 0 -/ exact ⟨(((h.const_mul _).sub ((hasDerivAt_pow (n+1) r).mul ((hasDerivAt_pow 2 r).const_mul (-a)).exp)).div_const _).congr_deriv (by simp; field_simp; ring), by simp [z]⟩
lemma mom_eq {a : ℝ} (ha : 0<a) (n : ℕ) (x : ℝ) : ∫ r in (0:ℝ)..x, r^n*exp (-a*r^2) = mom n a x := by
  rw [intervalIntegral.integral_eq_sub_of_hasDerivAt (fun r _ => (mom_deriv ha r n).1) (Continuous.intervalIntegrable (by fun_prop) _ _), (mom_deriv ha 0 n).2, sub_zero]
end
end

-- Module Rad
section
noncomputable section
open Finset Real QM Numerics
macro "ii" : tactic => `(tactic| exact Continuous.intervalIntegrable (by fun_prop) _ _)
lemma tcd {R : ℝ → ℝ} (h : Test R) : Continuous (deriv R) := h.smooth.continuous_deriv (by simp)
lemma ftcT {R : ℝ → ℝ} (h : Test R) (x y) : ∫ r in x..y, deriv R r = R y-R x := intervalIntegral.integral_deriv_eq_sub (fun _ _ => h.differentiable _) ((tcd h).intervalIntegrable _ _)
lemma osc {R : ℝ → ℝ} (h : Test R) {x y r : ℝ} (h1 : x≤r) (h2 : r≤y) : (R r-R x)^2 ≤ (y-x)*∫ r in x..y, deriv R r^2 := by
  have hc := tcd h
  --> hc : Continuous (deriv R)
  have a : (R r-R x)^2 ≤ (r-x)*∫ r in x..r, deriv R r^2 := by
    rcases h1.eq_or_lt with rfl|h3
    --> h1 : x ≤ x;  h2 : x ≤ y  ⊢ (R x - R x) ^ 2 ≤ (x - x) * ∫ (r : ℝ) in x..x, deriv R r ^ 2
    · simp
    --> h3 : x < r
    have := intervalIntegral.integral_mono_on (μ := volume) h1 (f := fun t => 2*(r-x)*(R r-R x)*deriv R t) (g := fun t => (r-x)^2*deriv R t^2+(R r-R x)^2) (by ii) (by ii) fun t _ => by nlinarith [sq_nonneg ((r-x)*deriv R t-(R r-R x))]
    --> this : ∫ (u : ℝ) in x..r, 2 * (r - x) * (R r - R x) * deriv R u ≤ ∫ (u : ℝ) in x..r, (r - x) ^ 2 * deriv R u ^ 2 + (R r - R x) ^ 2
    rw [intervalIntegral.integral_add (by ii) (by ii)] at this
    --> this : … ≤ (∫ (x_1 : ℝ) in x..r, (r - x) ^ 2 * deriv R x_1 ^ 2) + ∫ (x_1 : ℝ) in x..r, (R r - R x) ^ 2
    simp only [intervalIntegral.integral_const_mul, ftcT h, intervalIntegral.integral_const, smul_eq_mul] at this
    --> this : 2 * (r - x) * (R r - R x) * (R r - R x) ≤ ((r - x) ^ 2 * ∫ (x : ℝ) in x..r, deriv R x ^ 2) + (r - x) * (R r - R x) ^ 2
    exact le_of_mul_le_mul_left (by linarith) (sub_pos.2 h3)
  exact a.trans (mul_le_mul (by linarith) (intervalIntegral.integral_mono_interval le_rfl h1 h2 (.of_forall fun _ => sq_nonneg _) (by ii)) (intervalIntegral.integral_nonneg h1 fun _ _ => sq_nonneg _) (by linarith))
def rden (Z : ℝ) (l : ℕ) (t U : ℝ) (R : ℝ → ℝ) (r : ℝ) := t*((r^2*deriv R r^2+l*(l+1)*R r^2)/2)+(U*r^2-Z*r)*R r^2
lemma amgm {e : ℝ} (h : 0<e) (a b : ℝ) : 2*a*b ≤ e*a^2+b^2/e := by
  have : e*a^2+b^2/e-2*a*b=(e*a-b)^2/e := by field_simp; ring
  have : 0≤(e*a-b)^2/e := by positivity
  linarith
lemma cellI {R f : ℝ → ℝ} (h : Test R) (hf : Continuous f) {Z t U e x y : ℝ} (l : ℕ) (hZ : 0≤Z) (ht : 0≤t) (he : 0<e) (hx : 0<x) (hy : x<y) (ha : 0≤ca (cq Z l t U x y) t e x y) :
    ca (cq Z l t U x y) t e x y*(R y-R x)^2+cb (cq Z l t U x y) x y*R x^2-2*R x*(∫ r in x..y, r^2*f r) ≤ ∫ r in x..y, rden Z l t U R r+r^2*(e*f r^2-2*f r*R r) := by
  have hc := tcd h; have hR := h.continuous
  --> hc : Continuous (deriv R);  hR : Continuous R
  have hh := sub_pos.2 hy
  --> hh : 0 < y - x
  generalize hq : cq Z l t U x y=q at *
  --> q : ℝ;  hq : cq Z l t U x y = q;  ha : 0 ≤ ca q t e x y
  --> ⊢ ca q t e x y * (R y - R x) ^ 2 + cb q x y * R x ^ 2 - … ≤ …
  obtain ⟨D,hD⟩ : ∃ D, ∫ r in x..y, deriv R r^2=D := ⟨_,rfl⟩
  refine le_trans ?_ (intervalIntegral.integral_mono_on hy.le (f := fun r => t*x^2/2*deriv R r^2+(-2*R x)*(r^2*f r)+((q-2*(y-x)/x*|q|)*R x^2-(|q| *(1+x/(2*(y-x)))+y^2/e)*((y-x)*D))) (by ii) (by unfold rden; ii) fun r ⟨h1,h2⟩ => ?_)
  --> ⊢ … ≤ ∫ (u : ℝ) in x..y, t * x ^ 2 / 2 * deriv R u ^ 2 + -2 * R x * (u ^ 2 * f u) + ((q - 2 * (y - x) / x * |q|) * R x ^ 2 - (|q| * (1 + x / (2 * (y - x))) + y ^ 2 / e) * ((y - x) * D))
  · rw [intervalIntegral.integral_add (by ii) (by ii), intervalIntegral.integral_add (by ii) (by ii)]
    --> ⊢ … ≤ ((∫ (x_1 : ℝ) in x..y, t * x ^ 2 / 2 * deriv R x_1 ^ 2) + ∫ (x_1 : ℝ) in x..y, -2 * R x * (x_1 ^ 2 * f x_1)) + ∫ (x_1 : ℝ) in x..y, … - …
    simp only [intervalIntegral.integral_const_mul, intervalIntegral.integral_const, smul_eq_mul, hD]
    --> ⊢ … ≤ (t * x ^ 2 / 2 * D + -2 * R x * ∫ (r : ℝ) in x..y, r ^ 2 * f r) + (y - x) * (… - …)
    have := mul_le_mul_of_nonneg_left (osc h hy.le le_rfl) ha
    --> this : ca q t e x y * (R y - R x) ^ 2 ≤ ca q t e x y * ((y - x) * ∫ (r : ℝ) in x..y, deriv R r ^ 2)
    rw [hD, ← mul_assoc] at this; nth_rw 2 [ca] at this; rw [div_mul_cancel₀ _ hh.ne'] at this
    --> this : ca q t e x y * (R y - R x) ^ 2 ≤ (t * x ^ 2 / 2 - (y - x) ^ 2 * (|q| * (1 + x / (2 * (y - x))) + y ^ 2 / e)) * D
    unfold cb; /-> ⊢ ca q t e x y * (R y - R x) ^ 2 + (y - x) * (q - 2 * (y - x) / x * |q|) * R x ^ 2 - … ≤ … -/ linarith
  --> r : ℝ;  x✝ : r ∈ Set.Icc x y;  h1 : x ≤ r;  h2 : r ≤ y
  --> ⊢ t * x ^ 2 / 2 * deriv R r ^ 2 + -2 * R x * (r ^ 2 * f r) + ((q - 2 * (y - x) / x * |q|) * R x ^ 2 - (|q| * (1 + x / (2 * (y - x))) + y ^ 2 / e) * ((y - x) * D)) ≤ …
  have o := osc h h1 h2; rw [hD] at o
  --> o : (R r - R x) ^ 2 ≤ (y - x) * D
  have r1 : x^2≤r^2 := by gcongr
  have r2 : r^2≤y^2 := by nlinarith
  have q1 : q ≤ t*(l*(l+1))/2-Z*r+U*r^2 := by
    rw [← hq,cq]; gcongr
    --> ⊢ min (U * x ^ 2) (U * y ^ 2) ≤ U * r ^ 2
    rcases le_total 0 U with u|u
    --> u : 0 ≤ U
    · exact min_le_of_left_le (by gcongr)
    --> u : U ≤ 0
    · exact min_le_of_right_le (by nlinarith)
  have a1 := mul_le_mul_of_nonneg_right q1 (sq_nonneg (R r))
  --> a1 : q * R r ^ 2 ≤ (t * (↑l * (↑l + 1)) / 2 - Z * r + U * r ^ 2) * R r ^ 2
  have a2 := mul_le_mul_of_nonneg_right r1 (mul_nonneg ht (sq_nonneg (deriv R r)))
  --> a2 : x ^ 2 * (t * deriv R r ^ 2) ≤ r ^ 2 * (t * deriv R r ^ 2)
  have a3 := mul_le_mul_of_nonneg_left (amgm he (f r) (R r-R x)) (sq_nonneg r)
  --> a3 : r ^ 2 * (2 * f r * (R r - R x)) ≤ r ^ 2 * (e * f r ^ 2 + (R r - R x) ^ 2 / e)
  have a4 := mul_le_mul_of_nonneg_right r2 (div_nonneg (sq_nonneg (R r-R x)) he.le)
  --> a4 : r ^ 2 * ((R r - R x) ^ 2 / e) ≤ y ^ 2 * ((R r - R x) ^ 2 / e)
  have a5 := mul_le_mul_of_nonneg_left o (show 0≤|q| *(1+x/(2*(y-x)))+y^2/e by positivity)
  --> a5 : (|q| * (1 + x / (2 * (y - x))) + y ^ 2 / e) * (R r - R x) ^ 2 ≤ (|q| * (1 + x / (2 * (y - x))) + y ^ 2 / e) * ((y - x) * D)
  have hn : 0<2*(y-x)/x := by positivity
  rw [← inv_div _ x] at a5 ⊢; generalize 2*(y-x)/x=η at *
  --> η : ℝ
  --> a5 : (|q| * (1 + η⁻¹) + y ^ 2 / e) * (R r - R x) ^ 2 ≤ (|q| * (1 + η⁻¹) + y ^ 2 / e) * ((y - x) * D)
  --> hn : 0 < η  ⊢ … + ((q - η * |q|) * R x ^ 2 - (|q| * (1 + η⁻¹) + y ^ 2 / e) * ((y - x) * D)) ≤ …
  have a6 : |R r^2-R x^2| ≤ η*R x^2+(R r-R x)^2/η+(R r-R x)^2 := by
    have := amgm hn (R x) (R r-R x); have := amgm hn (-R x) (R r-R x); have := sq_nonneg (R r-R x)
    --> this✝¹ : 2 * R x * (R r - R x) ≤ η * R x ^ 2 + (R r - R x) ^ 2 / η
    --> this✝ : 2 * -R x * (R r - R x) ≤ η * (-R x) ^ 2 + (R r - R x) ^ 2 / η;  this : 0 ≤ (R r - R x) ^ 2
    exact abs_le.2 ⟨by linarith, by linarith⟩
  have a7 := mul_le_mul_of_nonneg_left a6 (abs_nonneg q); rw [← abs_mul] at a7
  --> a7 : |q * (R r ^ 2 - R x ^ 2)| ≤ |q| * (η * R x ^ 2 + (R r - R x) ^ 2 / η + (R r - R x) ^ 2)
  have a8 := (abs_le.1 a7).1
  --> a8 : -(|q| * (η * R x ^ 2 + (R r - R x) ^ 2 / η + (R r - R x) ^ 2)) ≤ q * (R r ^ 2 - R x ^ 2)
  unfold rden; /-> ⊢ … ≤ t * ((r ^ 2 * deriv R r ^ 2 + ↑l * (↑l + 1) * R r ^ 2) / 2) + (U * r ^ 2 - Z * r) * R r ^ 2 + … -/ linear_combination a1+a2/2+a3+a4+a5+a8
lemma cell0 {R f : ℝ → ℝ} (h : Test R) (hf : Continuous f) {Z t U e y : ℝ} (l : ℕ) (hZ : 0≤Z) (ht : 0<t) (he : 0<e) (hy : 0<y) (ha : y*(2*Z^2/t-U+1/e)≤Z) :
    -Z*y^2*R y^2 ≤ ∫ r in (0:ℝ)..y, rden Z l t U R r+r^2*(e*f r^2-2*f r*R r) := by
  have hc := tcd h; have hR := h.continuous
  --> hc : Continuous (deriv R);  hR : Continuous R
  have := intervalIntegral.integral_eq_sub_of_hasDerivAt (a := 0) (b := y) (f := fun r => -Z*r^2*R r^2) (f' := fun r => -2*Z*r*R r^2-2*Z*r^2*R r*deriv R r)
    (fun r _ => (((hasDerivAt_pow 2 r).const_mul (-Z)).mul ((h.differentiable r).hasDerivAt.pow 2)).congr_deriv (by simp; ring)) (by ii)
  --> this : ∫ (y : ℝ) in 0..y, -2 * Z * y * R y ^ 2 - 2 * Z * y ^ 2 * R y * deriv R y = -Z * y ^ 2 * R y ^ 2 - -Z * 0 ^ 2 * R 0 ^ 2
  refine le_trans (by simp) (this.ge.trans (intervalIntegral.integral_mono_on hy.le (by ii) (by unfold rden; ii) fun r ⟨h1,h2⟩ => ?_))
  --> r : ℝ;  x✝ : r ∈ Set.Icc 0 y;  h1 : 0 ≤ r;  h2 : r ≤ y
  --> ⊢ -2 * Z * r * R r ^ 2 - 2 * Z * r ^ 2 * R r * deriv R r ≤ …
  have a : r*(2*Z^2/t-U+1/e)≤Z := by generalize 2*Z^2/t-U+1/e=c at *; /-> c : ℝ;  ha : y * c ≤ Z  ⊢ r * c ≤ Z -/ rcases le_total 0 c with u|u <;> nlinarith
  have a1 := mul_le_mul_of_nonneg_right a (mul_nonneg h1 (sq_nonneg (R r)))
  --> a1 : r * (2 * Z ^ 2 / t - U + 1 / e) * (r * R r ^ 2) ≤ Z * (r * R r ^ 2)
  have a2 : 0≤t*(l*(l+1)*R r^2) := by positivity
  unfold rden; linear_combination a1+a2/2+amgm he (r*f r) (r*R r)+amgm ht (r*deriv R r) (-2*Z*r*R r)/2
lemma ricc (N : ℕ) (a b s t F y : ℕ → ℝ) (hd : ∀ j<N, 0<a j+b j+s j) (hs : ∀ j, s (j+1)=a j*(1-a j/(a j+b j+s j))) (ht : ∀ j, t (j+1)=a j/(a j+b j+s j)*(t j+F j)) (t0 : t 0=0) :
    s N*y N^2-2*t N*y N-∑ j ∈ range N, (t j+F j)^2/(a j+b j+s j) ≤ s 0*y 0^2+∑ j ∈ range N, (a j*(y (j+1)-y j)^2+b j*y j^2-2*y j*F j) := by
  induction N with
  --> hd : ∀ j < 0, 0 < a j + b j + s j
  --> ⊢ s 0 * y 0 ^ 2 - 2 * t 0 * y 0 - ∑ j ∈ range 0, (t j + F j) ^ 2 / (a j + b j + s j) ≤ s 0 * y 0 ^ 2 + ∑ j ∈ range 0, …
  | zero => simp [t0]
  | succ n ih =>
    --> n : ℕ
    --> ih : (∀ j < n, 0 < a j + b j + s j) → s n * y n ^ 2 - 2 * t n * y n - ∑ j ∈ range n, (t j + F j) ^ 2 / (a j + b j + s j) ≤ s 0 * y 0 ^ 2 + ∑ j ∈ range n, (a j * (y (j + 1) - y j) ^ 2 + b j * y j ^ 2 - 2 * y j * F j)
    --> hd : ∀ j < n + 1, 0 < a j + b j + s j
    --> ⊢ s (n + 1) * y (n + 1) ^ 2 - 2 * t (n + 1) * y (n + 1) - ∑ j ∈ range (n + 1), (t j + F j) ^ 2 / (a j + b j + s j) ≤ s 0 * y 0 ^ 2 + ∑ j ∈ range (n + 1), …
    simp only [sum_range_succ,hs,ht]
    --> ⊢ a n * (1 - a n / (a n + b n + s n)) * y (n + 1) ^ 2 - 2 * (a n / (a n + b n + s n) * (t n + F n)) * y (n + 1) - (∑ j ∈ range n, (t j + F j) ^ 2 / (a j + b j + s j) + (t n + F n) ^ 2 / (a n + b n + s n)) ≤ s 0 * y 0 ^ 2 + (∑ j ∈ range n, … + (a n * (y (n + 1) - y n) ^ 2 + b n * y n ^ 2 - 2 * y n * F n))
    linear_combination ih (fun j h => hd j (by omega))+amgm (hd n (by omega)) (y n) (a n*y (n+1)+t n+F n)
def RadOK (Z Rb : ℝ) (w U : ℝ → ℝ) (l n : ℕ) (f : ℕ → ℝ → ℝ) (M : ℕ → ℕ → ℝ) : Prop := ∀ R, Test R →
  0 ≤ (∫ r in (0:ℝ)..Rb, rden Z l (w r) (U r) R r)+quad n M fun a => ∫ r in (0:ℝ)..Rb, r^2*(f a r*R r)
lemma quadXX (n : ℕ) (C X : ℕ → ℕ → ℝ) (I : ℕ → ℝ) : quad n (fun a b => 2*X a b-∑ i ∈ range n, ∑ j ∈ range n, X i a*C i j*X j b) I = 2*∑ a ∈ range n, (∑ b ∈ range n, I b*X a b)*I a-quad n C fun a => ∑ b ∈ range n, I b*X a b := by
  rw [quad_sub, quad_mul, quad_conj]; congr 2
  --> ⊢ quad n X I = ∑ a ∈ range n, (∑ b ∈ range n, I b * X a b) * I a
  simp only [quad,sum_mul]; /-> ⊢ ∑ i ∈ range n, ∑ j ∈ range n, I i * X i j * I j = ∑ x ∈ range n, ∑ i ∈ range n, I i * X x i * I x -/ exact sum_congr rfl fun _ _ => sum_congr rfl fun _ _ => by ring
lemma sum_if_lt (n k : ℕ) (F : ℕ → ℝ) : ∑ a ∈ range (n+k), (if a<n then F a else 0)=∑ a ∈ range n, F a := by
  rw [sum_range_add]; simp; exact sum_congr rfl fun _ h => if_pos (mem_range.1 h)
lemma quad_blk (n k : ℕ) (M : ℕ → ℕ → ℝ) (I) : quad (n+k) (fun a b => if a<n then if b<n then M a b else 0 else 0) I = quad n M I := by
  simp only [quad, mul_ite, ite_mul, mul_zero, zero_mul, sum_ite_irrel, sum_const_zero, sum_if_lt]
lemma quad_congr {n A B x y} (h : ∀ a<n, ∀ b<n, A a b=B a b) (e : ∀ a<n, x a=y a) : quad n A x=quad n B y :=
  sum_congr rfl fun a ha => sum_congr rfl fun b hb => by rw [mem_range] at *; rw [h a ha b hb, e a ha, e b hb]
/-- The certificate for one partial wave. Node `j` is at `x j`. -/
lemma radcert {Z e Rb : ℝ} {w U : ℝ → ℝ} {l n k N : ℕ} {f : ℕ → ℝ → ℝ} {M S X C F t J : ℕ → ℕ → ℝ} {x th u a b s : ℕ → ℝ} {pt : ℕ → ℕ} {t0 u0 : ℝ}
    (hZ : 0≤Z) (hf : ∀ i, Continuous (f i)) (he : 0<e) (x0 : 0<x 0) (ht0 : 0<t0) (c0 : x 0*(2*Z^2/t0-u0+1/e)≤Z) (xN : x N=Rb) (sN : 0<s N)
    (w0 : ∀ r ∈ Set.Ioc 0 (x 0), w r=t0 ∧ U r=u0) (wj : ∀ j<N, ∀ r ∈ Set.Ioc (x j) (x (j+1)), w r=th j ∧ U r=u j)
    (hJ : ∀ i j, ∫ r in (0:ℝ)..x j, r^2*f i r=J i j) (hS : ∀ i<n, ∀ j<n, S i j=∫ r in (0:ℝ)..Rb, r^2*(f i r*f j r))
    (ea : ∀ j, a j=ca (cq Z l (th j) (u j) (x j) (x (j+1))) (th j) e (x j) (x (j+1)))
    (eb : ∀ j, b j=cb (cq Z l (th j) (u j) (x j) (x (j+1))) (x j) (x (j+1))+∑ i ∈ range k, if j=pt (n+i) then 1000 else 0)
    (eF : ∀ i j, F i j=if i<n then J i (j+1)-J i j else if j=pt i then 1 else 0)
    (es : ∀ j, s j=if j=0 then -Z*x 0^2 else a (j-1)*(1-a (j-1)/(a (j-1)+b (j-1)+s (j-1))))
    (et : ∀ i j, t i j=if j=0 then 0 else a (j-1)/(a (j-1)+b (j-1)+s (j-1))*(t i (j-1)+F i (j-1)))
    (eC : ∀ p q, C p q=∑ j ∈ range N, (t p j+F p j)*(t q j+F q j)/(a j+b j+s j)+t p N*t q N/s N+e*(if p<n then if q<n then S p q else 0 else 0))
    (hc : ∀ j<N, 0<x j ∧ x j<x (j+1) ∧ 0≤th j ∧ 0≤a j ∧ 0<a j+b j+s j) (hp : ∀ i<k, pt (n+i)<N)
    (P : psd (n+k) fun p q => (2*X p q-∑ i ∈ range (n+k), ∑ j ∈ range (n+k), X i p*C i j*X j q)+(if p<n then if q<n then M p q else 0 else 0)-(if p=q then if p<n then 0 else 1000 else 0)) : RadOK Z Rb w U l n f M := by
  intro R h
  --> R : ℝ → ℝ;  h : Test R
  --> ⊢ 0 ≤ (∫ (r : ℝ) in 0..Rb, rden Z l (w r) (U r) R r) + quad n M fun a => ∫ (r : ℝ) in 0..Rb, r ^ 2 * (f a r * R r)
  have hd := tcd h; have hR := h.continuous
  --> hd : Continuous (deriv R);  hR : Continuous R
  let I (i : ℕ) := if i<n then ∫ r in (0:ℝ)..Rb, r^2*(f i r*R r) else R (x (pt i))
  have p : 0≤quad _ _ I := P I
  --> p : 0 ≤ quad (n + k) (fun p q => (2 * X p q - ∑ i ∈ range (n + k), ∑ j ∈ range (n + k), X i p * C i j * X j q + if p < n then if q < n then M p q else 0 else 0) - if p = q then if p < n then 0 else 1000 else 0) I
  rw [quad_sub, quad_add, quadXX, quad_blk, quad_diagonal, quad_congr (n := n) (x := I) (fun _ _ _ _ => rfl) (fun a h => if_pos h)] at p
  --> p : 0 ≤ ((2 * ∑ a ∈ range (n + k), (∑ b ∈ range (n + k), I b * X a b) * I a - quad (n + k) C fun a => ∑ b ∈ range (n + k), I b * X a b) + quad n M fun a => ∫ (r : ℝ) in 0..Rb, r ^ 2 * (f a r * R r)) - ∑ i ∈ range (n + k), (if i < n then 0 else 1000) * I i ^ 2
  obtain ⟨L,hL⟩ : ∃ L : ℕ → ℝ, ∀ a, ∑ b ∈ range (n+k), I b*X a b=L a := ⟨_,fun _ => rfl⟩
  simp only [hL] at p
  --> p : 0 ≤ ((2 * ∑ x ∈ range (n + k), L x * I x - quad (n + k) C fun a => L a) + …) - …
  let g (r : ℝ) := ∑ i ∈ range n, L i*f i r
  have hg : Continuous g := by fun_prop
  have key {x y t v} (hxy : x≤y) (hw : ∀ r ∈ Set.Ioc x y, w r=t ∧ U r=v) : IntervalIntegrable (fun r => rden Z l (w r) (U r) R r) volume x y ∧ ∫ r in x..y, rden Z l t v R r+r^2*(e*g r^2-2*g r*R r) = (∫ r in x..y, rden Z l (w r) (U r) R r)+∫ r in x..y, r^2*(e*g r^2-2*g r*R r) := by
    have i : IntervalIntegrable (rden Z l t v R) volume x y := by unfold rden; /-> ⊢ IntervalIntegrable (fun r => t * ((r ^ 2 * deriv R r ^ 2 + ↑l * (↑l + 1) * R r ^ 2) / 2) + (v * r ^ 2 - Z * r) * R r ^ 2) volume x y -/ ii
    have q : Set.EqOn (rden Z l t v R) (fun r => rden Z l (w r) (U r) R r) (Set.uIoc x y) := fun r hr => by rw [Set.uIoc_of_le hxy] at hr; /-> r : ℝ;  hr : r ∈ Set.Ioc x y  ⊢ rden Z l t v R r = (fun r => rden Z l (w r) (U r) R r) r -/ simp only [hw r hr]
    exact ⟨i.congr q, by rw [intervalIntegral.integral_add i (by ii), intervalIntegral.integral_congr_ae (.of_forall q)]⟩
  have gi (G : ℝ → ℝ) (hG : Continuous G) (y) : ∫ r in (0:ℝ)..y, r^2*(g r*G r)=∑ i ∈ range n, L i*∫ r in (0:ℝ)..y, r^2*(f i r*G r) := by
    simp only [← intervalIntegral.integral_const_mul]; rw [← intervalIntegral.integral_finsetSum fun _ _ => by ii]
    --> ⊢ ∫ (r : ℝ) in 0..y, r ^ 2 * (g r * G r) = ∫ (x : ℝ) in 0..y, ∑ i ∈ range n, L i * (x ^ 2 * (f i x * G x))
    congr 1; ext r; simp only [g,sum_mul,mul_sum]; /-> r : ℝ  ⊢ ∑ i ∈ range n, r ^ 2 * (L i * f i r * G r) = ∑ i ∈ range n, L i * (r ^ 2 * (f i r * G r)) -/ exact sum_congr rfl fun _ _ => by ring
  have A : ∀ K≤N, IntervalIntegrable (fun r => rden Z l (w r) (U r) R r) volume 0 (x K) ∧ s 0*R (x 0)^2+∑ j ∈ range K, (a j*(R (x (j+1))-R (x j))^2+b j*R (x j)^2-2*R (x j)*∑ i ∈ range (n+k), L i*F i j) ≤ (∫ r in (0:ℝ)..x K, rden Z l (w r) (U r) R r)+(∫ r in (0:ℝ)..x K, r^2*(e*g r^2-2*g r*R r))+∑ j ∈ range K, ∑ i ∈ range k, if j=pt (n+i) then 1000*R (x j)^2-2*(L (n+i)*R (x j)) else 0 := by
    intro K; induction K with
    --> ⊢ 0 ≤ N → IntervalIntegrable (fun r => rden Z l (w r) (U r) R r) volume 0 (x 0) ∧ s 0 * R (x 0) ^ 2 + ∑ j ∈ range 0, … ≤ ((∫ (r : ℝ) in 0..x 0, rden Z l (w r) (U r) R r) + ∫ (r : ℝ) in 0..x 0, …) + ∑ j ∈ range 0, …
    | zero => intro _; obtain ⟨i,q⟩ := key x0.le w0; refine ⟨i,?_⟩; rw [← q,es]; simpa using cell0 h hg l hZ ht0 he x0 c0
    | succ j ih =>
      --> j : ℕ
      --> ⊢ j + 1 ≤ N → IntervalIntegrable (fun r => rden Z l (w r) (U r) R r) volume 0 (x (j + 1)) ∧ s 0 * R (x 0) ^ 2 + ∑ j ∈ range (j + 1), … ≤ ((∫ (r : ℝ) in 0..x (j + 1), rden Z l (w r) (U r) R r) + ∫ (r : ℝ) in 0..x (j + 1), …) + ∑ j ∈ range (j + 1), …
      intro hj; obtain ⟨i1,ih⟩ := ih (by omega); obtain ⟨h1,h2,h3,h4,-⟩ := hc j hj
      --> hj : j + 1 ≤ N;  i1 : IntervalIntegrable (fun r => rden Z l (w r) (U r) R r) volume 0 (x j)
      --> ih : s 0 * R (x 0) ^ 2 + ∑ j ∈ range j, (a j * (R (x (j + 1)) - R (x j)) ^ 2 + b j * R (x j) ^ 2 - 2 * R (x j) * ∑ i ∈ range (n + k), L i * F i j) ≤ ((∫ (r : ℝ) in 0..x j, rden Z l (w r) (U r) R r) + ∫ (r : ℝ) in 0..x j, r ^ 2 * (e * g r ^ 2 - 2 * g r * R r)) + ∑ j ∈ range j, ∑ i ∈ range k, if j = pt (n + i) then 1000 * R (x j) ^ 2 - 2 * (L (n + i) * R (x j)) else 0
      --> h1 : 0 < x j;  h2 : x j < x (j + 1);  h3 : 0 ≤ th j;  h4 : 0 ≤ a j
      obtain ⟨i2,q⟩ := key h2.le (wj j hj)
      --> i2 : IntervalIntegrable (fun r => rden Z l (w r) (U r) R r) volume (x j) (x (j + 1))
      --> q : ∫ (r : ℝ) in x j..x (j + 1), rden Z l (th j) (u j) R r + r ^ 2 * (e * g r ^ 2 - 2 * g r * R r) = (∫ (r : ℝ) in x j..x (j + 1), rden Z l (w r) (U r) R r) + ∫ (r : ℝ) in x j..x (j + 1), r ^ 2 * (e * g r ^ 2 - 2 * g r * R r)
      refine ⟨i1.trans i2,?_⟩
      --> ⊢ s 0 * R (x 0) ^ 2 + ∑ j ∈ range (j + 1), (a j * (R (x (j + 1)) - R (x j)) ^ 2 + b j * R (x j) ^ 2 - 2 * R (x j) * ∑ i ∈ range (n + k), L i * F i j) ≤ ((∫ (r : ℝ) in 0..x (j + 1), rden Z l (w r) (U r) R r) + ∫ (r : ℝ) in 0..x (j + 1), r ^ 2 * (e * g r ^ 2 - 2 * g r * R r)) + ∑ j ∈ range (j + 1), ∑ i ∈ range k, if j = pt (n + i) then 1000 * R (x j) ^ 2 - 2 * (L (n + i) * R (x j)) else 0
      have c := cellI h hg l hZ h3 he h1 h2 (ea j ▸ h4)
      --> c : ca (cq Z l (th j) (u j) (x j) (x (j + 1))) (th j) e (x j) (x (j + 1)) * (R (x (j + 1)) - R (x j)) ^ 2 + cb (cq Z l (th j) (u j) (x j) (x (j + 1))) (x j) (x (j + 1)) * R (x j) ^ 2 - 2 * R (x j) * ∫ (r : ℝ) in x j..x (j + 1), r ^ 2 * g r ≤ ∫ (r : ℝ) in x j..x (j + 1), rden Z l (th j) (u j) R r + r ^ 2 * (e * g r ^ 2 - 2 * g r * R r)
      have g1 := gi (fun _ => 1) continuous_const; simp only [mul_one] at g1
      --> g1 : ∀ (y : ℝ), ∫ (r : ℝ) in 0..y, r ^ 2 * g r = ∑ x ∈ range n, L x * ∫ (r : ℝ) in 0..y, r ^ 2 * f x r
      rw [q, ← ea, ← intervalIntegral.integral_interval_sub_left (a := 0) (f := fun r => r^2*g r) (by ii) (by ii), g1, g1] at c
      --> c : a j * (R (x (j + 1)) - R (x j)) ^ 2 + … - 2 * R (x j) * ((∑ x_1 ∈ range n, L x_1 * ∫ (r : ℝ) in 0..x (j + 1), r ^ 2 * f x_1 r) - ∑ x_1 ∈ range n, L x_1 * ∫ (r : ℝ) in 0..x j, r ^ 2 * f x_1 r) ≤ (∫ (r : ℝ) in x j..x (j + 1), rden Z l (w r) (U r) R r) + ∫ (r : ℝ) in x j..x (j + 1), …
      simp only [hJ, ← sum_sub_distrib, ← mul_sub] at c
      --> c : … - 2 * R (x j) * ∑ x ∈ range n, L x * (J x (j + 1) - J x j) ≤ …
      rw [sum_range_succ, sum_range_succ, ← intervalIntegral.integral_add_adjacent_intervals i1 i2, ← intervalIntegral.integral_add_adjacent_intervals (b := x j) (f := fun r => r^2*(e*g r^2-2*g r*R r)) (by ii) (by ii), sum_range_add, eb j]
      have e1 : ∑ i ∈ range n, L i*F i j=∑ i ∈ range n, L i*(J i (j+1)-J i j) := sum_congr rfl fun i h => by rw [eF, if_pos (mem_range.1 h)]
      have e2 : (∑ i ∈ range k, if j=pt (n+i) then 1000*R (x j)^2-2*(L (n+i)*R (x j)) else 0) = (∑ i ∈ range k, if j=pt (n+i) then 1000 else 0)*R (x j)^2-2*R (x j)*∑ i ∈ range k, L (n+i)*F (n+i) j := by
        rw [sum_mul,mul_sum,← sum_sub_distrib]; refine sum_congr rfl fun i _ => ?_; rw [eF, if_neg (show ¬n+i<n by omega)]; /-> i : ℕ;  x✝ : i ∈ range k  ⊢ (if j = pt (n + i) then … else 0) = (if j = pt (n + i) then 1000 else 0) * R (x j) ^ 2 - 2 * R (x j) * (L (n + i) * if j = pt (n + i) then 1 else 0) -/ split_ifs <;> ring
      rw [e1,e2]; linarith
  have A := (A N le_rfl).2
  --> A : s 0 * R (x 0) ^ 2 + ∑ j ∈ range N, … ≤ ((∫ (r : ℝ) in 0..x N, rden Z l (w r) (U r) R r) + ∫ (r : ℝ) in 0..x N, …) + ∑ j ∈ range N, …
  have B := ricc N a b s (fun j => ∑ i ∈ range (n+k), L i*t i j) (fun j => ∑ i ∈ range (n+k), L i*F i j) (fun j => R (x j)) (fun j h => (hc j h).2.2.2.2) (fun j => by rw [es]; simp) (fun j => by
    --> j : ℕ
    --> ⊢ ∑ i ∈ range (n + k), L i * t i (j + 1) = a j / (a j + b j + s j) * (∑ i ∈ range (n + k), L i * t i j + ∑ i ∈ range (n + k), L i * F i j)
    rw [← sum_add_distrib,mul_sum]; exact sum_congr rfl fun i _ => by rw [et]; simp; ring) (by simp [et _ 0])
  --> B : s N * R (x N) ^ 2 - (2 * ∑ i ∈ range (n + k), L i * t i N) * R (x N) - ∑ j ∈ range N, (∑ i ∈ range (n + k), L i * t i j + ∑ i ∈ range (n + k), L i * F i j) ^ 2 / (a j + b j + s j) ≤ s 0 * R (x 0) ^ 2 + ∑ j ∈ range N, (a j * (R (x (j + 1)) - R (x j)) ^ 2 + b j * R (x j) ^ 2 - 2 * R (x j) * ∑ i ∈ range (n + k), L i * F i j)
  have qq (v : ℕ → ℝ) (d : ℝ) : quad (n+k) (fun p q => v p*v q/d) L=(∑ i ∈ range (n+k), L i*v i)^2/d := by
    simp only [quad,sq,sum_mul_sum,sum_div]; /-> ⊢ ∑ x ∈ range (n + k), ∑ x_1 ∈ range (n + k), L x * (v x * v x_1 / d) * L x_1 = ∑ x ∈ range (n + k), ∑ i ∈ range (n + k), L x * v x * (L i * v i) / d -/ exact sum_congr rfl fun _ _ => sum_congr rfl fun _ _ => by ring
  rw [funext₂ eC, quad_add, quad_add, quad_sum, quad_mul, quad_blk] at p
  --> p : 0 ≤ (2 * ∑ x ∈ range (n + k), L x * I x - (((∑ a_1 ∈ range N, quad (n + k) (fun a_2 b_1 => (t a_2 a_1 + F a_2 a_1) * (t b_1 a_1 + F b_1 a_1) / (a a_1 + b a_1 + s a_1)) fun a => L a) + quad (n + k) (fun a b => t a N * t b N / s N) fun a => L a) + e * quad n S fun a => L a) + …) - …
  simp only [qq] at p
  --> p : 0 ≤ (2 * ∑ x ∈ range (n + k), L x * I x - (∑ x ∈ range N, (∑ i ∈ range (n + k), L i * (t i x + F i x)) ^ 2 / (a x + b x + s x) + (∑ i ∈ range (n + k), L i * t i N) ^ 2 / s N + e * quad n S fun a => L a) + …) - …
  have e1 : ∫ r in (0:ℝ)..Rb, r^2*(e*g r^2-2*g r*R r)=e*quad n S L-2*∑ i ∈ range n, L i*I i := by
    simp only [show ∀ r, r^2*(e*g r^2-2*g r*R r)=e*(r^2*(g r*g r))-2*(r^2*(g r*R r)) from fun r => by ring]
    --> ⊢ ∫ (r : ℝ) in 0..Rb, e * (r ^ 2 * (g r * g r)) - 2 * (r ^ 2 * (g r * R r)) = …
    rw [intervalIntegral.integral_sub (by ii) (by ii), intervalIntegral.integral_const_mul, intervalIntegral.integral_const_mul, gi g hg, gi R hR]
    --> ⊢ (e * ∑ i ∈ range n, L i * ∫ (r : ℝ) in 0..Rb, r ^ 2 * (f i r * g r)) - 2 * ∑ i ∈ range n, L i * ∫ (r : ℝ) in 0..Rb, r ^ 2 * (f i r * R r) = …
    congr 2 <;> refine sum_congr rfl fun i hi => ?_
    --> i : ℕ;  hi : i ∈ range n
    --> ⊢ L i * ∫ (r : ℝ) in 0..Rb, r ^ 2 * (f i r * g r) = ∑ j ∈ range n, L i * S i j * L j
    · simp only [mul_comm (f i _)]; rw [gi _ (hf i), mul_sum]; refine sum_congr rfl fun j hj => ?_
      --> j : ℕ;  hj : j ∈ range n
      --> ⊢ L i * (L j * ∫ (r : ℝ) in 0..Rb, r ^ 2 * (f j r * f i r)) = L i * S i j * L j
      rw [hS i (mem_range.1 hi) j (mem_range.1 hj)]; simp only [mul_comm (f i _)]; /-> ⊢ … = (L i * ∫ (r : ℝ) in 0..Rb, r ^ 2 * (f j r * f i r)) * L j -/ ring
    --> i : ℕ;  hi : i ∈ range n  ⊢ L i * ∫ (r : ℝ) in 0..Rb, r ^ 2 * (f i r * R r) = L i * I i
    · simp only [I, if_pos (mem_range.1 hi)]
  rw [sum_comm (t := range k), sum_congr (s₁ := range k) rfl fun i hi => by rw [sum_ite_eq', if_pos (mem_range.2 (hp i (mem_range.1 hi)))]] at A
  --> A : … ≤ … + ∑ i ∈ range k, (1000 * R (x (pt (n + i))) ^ 2 - 2 * (L (n + i) * R (x (pt (n + i)))))
  rw [xN,e1, sum_sub_distrib (s := range k), ← mul_sum (range k) _ 2] at A
  --> A : … ≤ (∫ (r : ℝ) in 0..Rb, rden Z l (w r) (U r) R r) + (e * quad n S L - 2 * ∑ i ∈ range n, L i * I i) + (∑ x_1 ∈ range k, 1000 * R (x (pt (n + x_1))) ^ 2 - 2 * ∑ i ∈ range k, L (n + i) * R (x (pt (n + i))))
  have e2 (i) : I (n+i)=R (x (pt (n+i))) := if_neg (by omega)
  have e3 : ∑ i ∈ range (n+k), (if i<n then 0 else 1000)*I i^2=∑ i ∈ range k, 1000*R (x (pt (n+i)))^2 := by
    rw [sum_range_add, sum_eq_zero fun i h => by simp [mem_range.1 h]]; /-> ⊢ 0 + ∑ x ∈ range k, (if n + x < n then 0 else 1000) * I (n + x) ^ 2 = … -/ simp [e2]
  rw [e3, sum_range_add] at p
  --> p : 0 ≤ (2 * (∑ x ∈ range n, L x * I x + ∑ x ∈ range k, L (n + x) * I (n + x)) - … + …) - ∑ i ∈ range k, 1000 * R (x (pt (n + i))) ^ 2
  simp only [e2, mul_add (L _), sum_add_distrib] at p
  --> p : 0 ≤ (2 * (∑ x ∈ range n, L x * I x + ∑ x_1 ∈ range k, L (n + x_1) * R (x (pt (n + x_1)))) - (∑ x ∈ range N, (∑ x_1 ∈ range (n + k), L x_1 * t x_1 x + ∑ x_1 ∈ range (n + k), L x_1 * F x_1 x) ^ 2 / (a x + b x + s x) + … + e * quad n S fun a => L a) + …) - …
  have := amgm sN (R (x N)) (∑ i ∈ range (n+k), L i*t i N)
  --> this : 2 * R (x N) * ∑ i ∈ range (n + k), L i * t i N ≤ s N * R (x N) ^ 2 + (∑ i ∈ range (n + k), L i * t i N) ^ 2 / s N
  linarith
end
end

-- Module Baz
section
noncomputable section
open Finset Real QM Numerics
structure Bas where
  n : ℕ
  l : ℕ → ℕ
  np : ℕ
  al : ℕ → ℝ
  cf : ℕ → ℕ → ℝ
  R : ℝ
  c : Space
  hl : ∀ a<n, l a<LN
  ha : ∀ p<np, 0<al p
  hR : 0<R
@[fun_prop] lemma YY_t (l m) : Tempered (YY l m) := by unfold YY; fun_prop
lemma Om_slow (F : Om.Facts) : Slow fun x : Space => Omg ‖x‖ := by
  unfold Omg; /-> ⊢ Slow fun x => ∑ j ∈ range NT, oc j * rexp (-ot j * ‖x‖ ^ 2) -/ exact Slow.sum _ fun j hj => (Slow.const _).mul (gs (F.2.1 j (mem_range.1 hj)))
lemma cp_int {X} [MeasureSpace X] (a b L M) (T : ℕ → ℕ → X → ℝ) (h : ∀ m n, Integrable (T m n)) : ∫ x, cp a b L M (fun m n => T m n x)=cp a b L M fun m n => ∫ x, T m n x := by
  simp only [cp,← sum_product']; rw [integral_finsetSum _ fun _ _ => (h _ _).const_mul _]; /-> ⊢ ∑ i ∈ ms a ×ˢ ms b, ∫ (a_1 : X), cg a b L M i.1 i.2 * T i.1 i.2 a_1 = ∑ x ∈ ms a ×ˢ ms b, cg a b L M x.1 x.2 * ∫ (x_1 : X), T x.1 x.2 x_1 -/ simp only [integral_const_mul]
lemma cp_cp (a b L M c d K N) (x y : ℕ → ℕ → ℝ) : cp a b L M x*cp c d K N y=cp a b L M fun m n => cp c d K N fun o p => x m n*y o p := by simp only [cp_mul,cp_mul']
def Ch : Finset ((_ : ℕ) × ℕ) := (range LB).sigma ms
lemma chan {ι} [DecidableEq ι] (s : Finset ι) (A : ι → ι → ℝ) (w x y : ι → ℝ) (ρ : ℝ) :
    ∑ c ∈ s, ∑ d ∈ s, x c*(ρ*A c d)*y d ≤ ∑ c ∈ s, x c*(ρ*w c)*y c+|ρ| *(∑ d ∈ s, ∑ c ∈ s, |A c d-if c=d then w c else 0|)*((∑ c ∈ s, x c^2+∑ c ∈ s, y c^2)/2) := by
  rw [sum_comm (f := fun d c => |A c d-if c=d then w c else 0|)]
  --> ⊢ … ≤ ∑ c ∈ s, x c * (ρ * w c) * y c + (|ρ| * ∑ y ∈ s, ∑ x ∈ s, |A y x - if y = x then w y else 0|) * …
  simp only [mul_sum,sum_mul]; rw [← sum_add_distrib]; refine sum_le_sum fun c hc => ?_
  --> c : ι;  hc : c ∈ s
  --> ⊢ ∑ d ∈ s, x c * (ρ * A c d) * y d ≤ x c * (ρ * w c) * y c + ∑ i ∈ s, |ρ| * |A c i - if c = i then w c else 0| * …
  rw [show x c*(ρ*w c)*y c=∑ d ∈ s, x c*(ρ*if c=d then w c else 0)*y d by simp [hc], ← sum_add_distrib]
  --> ⊢ ∑ d ∈ s, x c * (ρ * A c d) * y d ≤ ∑ x_1 ∈ s, (x c * (ρ * if c = x_1 then w c else 0) * y x_1 + |ρ| * |A c x_1 - if c = x_1 then w c else 0| * …)
  refine sum_le_sum fun d hd => ?_
  --> d : ι;  hd : d ∈ s
  --> ⊢ x c * (ρ * A c d) * y d ≤ x c * (ρ * if c = d then w c else 0) * y d + |ρ| * |A c d - if c = d then w c else 0| * …
  have a := single_le_sum (fun i _ => sq_nonneg (x i)) hc; have b := single_le_sum (fun i _ => sq_nonneg (y i)) hd
  --> a : x c ^ 2 ≤ ∑ x_1 ∈ s, x x_1 ^ 2;  b : y d ^ 2 ≤ ∑ x ∈ s, y x ^ 2
  have : |x c*y d| ≤ (∑ c ∈ s, x c^2+∑ c ∈ s, y c^2)/2 := abs_le.2 ⟨by linarith [sq_nonneg (x c+y d)], by linarith [sq_nonneg (x c-y d)]⟩
  have := mul_le_mul_of_nonneg_left this (abs_nonneg (ρ*(A c d-if c=d then w c else 0)))
  --> this : |ρ * (A c d - if c = d then w c else 0)| * |x c * y d| ≤ |ρ * (A c d - if c = d then w c else 0)| * (… / 2)
  rw [← abs_mul, abs_mul ρ] at this; /-> this : |… * (x c * y d)| ≤ |ρ| * |A c d - if c = d then w c else 0| * … -/ linarith [(abs_le.1 this).2]
lemma ae_eq' (a b c d j) : Numerics.ae a b c d j=∑ v ∈ Ch, ∑ u ∈ Ch, |(cp a b u.1 u.2 fun m n => cp c d v.1 v.2 (ang j a b c d m n))-if u=v then aw a b c d j u.1 else 0| := by
  simp only [Numerics.ae,Ch,sum_sigma,zmul,cp,Sigma.mk.injEq,heq_eq_eq]; refine sum_congr rfl fun K _ => ?_
  --> K : ℕ;  x✝ : K ∈ range LB  ⊢ (long)
  by_cases h : tri K c d=0
  --> h : tri K c d = 0  ⊢ (long)
  · simp [h,show ∀ N o p, cg c d K N o p=0 from fun _ _ _ => if_pos h]
  --> h : ¬tri K c d = 0  ⊢ (long)
  · simp only [if_neg h,h,false_or,if_false]; refine sum_congr rfl fun N _ => sum_congr rfl fun L _ => ?_
    --> N : ℕ;  x✝¹ : N ∈ ms K;  L : ℕ;  x✝ : L ∈ range LB  ⊢ (long)
    by_cases k : tri L a b=0
    --> k : tri L a b = 0  ⊢ (long)
    · simp [k,show ∀ N o p, cg a b L N o p=0 from fun _ _ _ => if_pos k]
    --> k : ¬tri L a b = 0  ⊢ (long)
    · simp only [if_neg k]
namespace Bas
variable (B : Bas)
def rf (a : ℕ) (r : ℝ) := ∑ p ∈ range B.np, B.cf a p*exp (-B.al p*r^2)
def ph (p : N2) (x : Space) := YY (B.l p.1) p.2 x*B.rf p.1 ‖x‖
def chi (x : Space) : ℝ := if ‖x-B.c‖≤B.R then 1 else 0
def f (p : N2) (x : Space) := (if p.1<B.n ∧ p.2<2*B.l p.1+1 then 1 else 0)*(B.chi x*B.ph p (x-B.c))
@[fun_prop] lemma ph_r (p) : Rapid (B.ph p) := by
  refine Rapid.slow_mul (Rapid.sum _ fun j hj => ?_) (by fun_prop)
  --> j : ℕ;  hj : j ∈ range B.np  ⊢ Rapid fun x => B.cf p.1 j * rexp (-B.al j * ‖x‖ ^ 2)
  have := B.ha j (mem_range.1 hj); /-> this : 0 < B.al j -/ fun_prop (disch := positivity)
@[fun_prop] lemma chi_s : Slow B.chi := Slow.of_bounded (Measurable.ite (measurableSet_le (by fun_prop) (by fun_prop)) (by fun_prop) (by fun_prop)) 1 fun x => by unfold chi; /-> ⊢ |if ‖x - B.c‖ ≤ B.R then 1 else 0| ≤ 1 -/ split_ifs <;> simp
@[fun_prop] lemma f_r (p) : Rapid (B.f p) := by unfold f; /-> ⊢ Rapid fun x => (if p.1 < B.n ∧ p.2 < 2 * B.l p.1 + 1 then 1 else 0) * (B.chi x * B.ph p (x - B.c)) -/ fun_prop
def pp (p q : N2) (x : Config 2) := B.ph p (x 0-B.c)*B.ph q (x 1-B.c)
@[fun_prop] lemma pp_r (p q) : Rapid (B.pp p q) := Rapid.pair (f := fun x => B.ph p (x-B.c)) (g := fun x => B.ph q (x-B.c)) (by fun_prop) (by fun_prop)
def OO (x : Config 2) := Omg ‖x 0-x 1‖
lemma OO_s (F : Om.Facts) : Slow OO := (Om_slow F).comp (A := fun x : Config 2 => x 0-x 1) (by fun_prop)
def RadIs (ρ : ℕ → ℕ → ℕ → ℕ → ℕ → ℝ) := ∀ a<B.n, ∀ b<B.n, ∀ c<B.n, ∀ d<B.n, ∀ m<2*B.l a+1, ∀ n<2*B.l b+1, ∀ o<2*B.l c+1, ∀ p<2*B.l d+1,
  ∫ x, OO x*(B.pp (a,m) (b,n) x*B.pp (c,o) (d,p) x)=∑ j ∈ range KK, ρ a b c d j*ang j (B.l a) (B.l b) (B.l c) (B.l d) m n o p
lemma radIs (F : Om.Facts) (nq : ℕ) (ex : ℕ → ℝ) (pi : ℕ → ℕ → ℕ) (cc : ℕ → ℕ → ℕ → ℝ) (he : ∀ P<nq, 0<ex P) (hp : ∀ p<B.np, ∀ q<B.np, pi p q<nq ∧ ex (pi p q)=B.al p+B.al q)
    (hc : ∀ a c P, cc a c P=∑ p ∈ range B.np, ∑ q ∈ range B.np, if pi p q=P then B.cf a p*B.cf c q else 0) :
    B.RadIs fun a b c d j => ∑ P ∈ range nq, cc a c P*∑ Q ∈ range nq, cc b d Q*∑ t ∈ range NT, oc t*rk (B.l a+B.l c) (B.l b+B.l d) j (ex P) (ex Q) (ot t) := by
  intro a ha b hb c hc' d hd m hm n hn o ho p hp'
  --> a : ℕ;  ha : a < B.n;  b : ℕ;  hb : b < B.n;  c : ℕ;  hc' : c < B.n;  d : ℕ;  hd : d < B.n;  m : ℕ
  --> hm : m < 2 * B.l a + 1;  n : ℕ;  hn : n < 2 * B.l b + 1;  o : ℕ;  ho : o < 2 * B.l c + 1;  p : ℕ
  --> hp' : p < 2 * B.l d + 1
  --> ⊢ ∫ (x : Config 2), OO x * (B.pp (a, m) (b, n) x * B.pp (c, o) (d, p) x) = ∑ j ∈ range KK, (fun a b c d j => …) a b c d j * ang j (B.l a) (B.l b) (B.l c) (B.l d) m n o p
  have os := OO_s F
  --> os : Slow OO
  have e (a c m o x) : B.ph (a,m) x*B.ph (c,o) x=∑ P ∈ range nq, cc a c P*(YY (B.l a) m x*YY (B.l c) o x*exp (-ex P*‖x‖^2)) := by
    simp only [hc,sum_mul,ph,rf]; rw [← sum_comm_cycle, mul_sum,mul_sum,sum_mul_sum]
    --> ⊢ ∑ i ∈ range B.np, ∑ j ∈ range B.np, YY (B.l a) m x * (B.cf a i * rexp (-B.al i * ‖x‖ ^ 2)) * (YY (B.l c) o x * (B.cf c j * rexp (-B.al j * ‖x‖ ^ 2))) = ∑ x_1 ∈ range B.np, ∑ y ∈ range B.np, ∑ z ∈ range nq, (if pi x_1 y = z then B.cf a x_1 * B.cf c y else 0) * (YY (B.l a) m x * YY (B.l c) o x * rexp (-ex z * ‖x‖ ^ 2))
    refine sum_congr rfl fun p h => sum_congr rfl fun q h' => ?_
    --> hp' : p✝ < 2 * B.l d + 1;  h : p ∈ range B.np;  q : ℕ;  h' : q ∈ range B.np
    --> ⊢ YY (B.l a) m x * (B.cf a p * rexp (-B.al p * ‖x‖ ^ 2)) * (YY (B.l c) o x * (B.cf c q * rexp (-B.al q * ‖x‖ ^ 2))) = ∑ z ∈ range nq, (if pi p q = z then B.cf a p * B.cf c q else 0) * …
    obtain ⟨h1,h2⟩ := hp p (mem_range.1 h) q (mem_range.1 h')
    --> h1 : pi p q < nq;  h2 : ex (pi p q) = B.al p + B.al q
    simp only [ite_mul,zero_mul,sum_ite_eq,mem_range,h1,if_true,h2,neg_add,add_mul,exp_add]; /-> ⊢ … = B.cf a p * B.cf c q * (YY (B.l a) m x * YY (B.l c) o x * (rexp (-B.al p * ‖x‖ ^ 2) * rexp (-B.al q * ‖x‖ ^ 2))) -/ ring
  have t : ∫ x, OO x*(B.pp (a,m) (b,n) x*B.pp (c,o) (d,p) x)=∫ x, ∫ y, (B.ph (a,m) x*B.ph (c,o) x)*(B.ph (b,n) y*B.ph (d,p) y)*Omg ‖x-y‖ := by
    rw [(integral_two_particles (by fun_prop)).1, ← integral_add_right_eq_self _ B.c]; congr 1; ext x
    --> x : Space
    --> ⊢ ∫ (z : Space), OO ![x + B.c, z] * (B.pp (a, m) (b, n) ![x + B.c, z] * B.pp (c, o) (d, p) ![x + B.c, z]) = ∫ (y : Space), …
    rw [← integral_add_right_eq_self _ B.c]; congr 1; ext y; simp [OO,pp]; /-> y : Space  ⊢ Omg ‖x - y‖ * (B.ph (a, m) x * B.ph (b, n) y * (B.ph (c, o) x * B.ph (d, p) y)) = … -/ ring
  have r (l m L M) (P) (h : P ∈ range nq) : Rapid fun x => YY l m x*YY L M x*exp (-ex P*‖x‖^2) := by
    have := he P (mem_range.1 h); /-> this : 0 < ex P -/ fun_prop (disch := positivity)
  have k {f g : Space → ℝ} (hf : Rapid f) (hg : Rapid g) : ∫ x, ∫ y, f x*g y*Omg ‖x-y‖=∑ t ∈ range NT, oc t*∫ x, ∫ y, f x*g y*exp (-ot t*‖x-y‖^2) := by
    have i {K : Space → ℝ} (h : Slow K) : Integrable fun x : Config 2 => f (x 0)*g (x 1)*K (x 0-x 1) := by fun_prop
    have j {K : Space → ℝ} (h : Slow K) : ∫ x : Config 2, f (x 0)*g (x 1)*K (x 0-x 1)=∫ x, ∫ y, f x*g y*K (x-y) := (integral_two_particles (i h)).1
    rw [← j (Om_slow F)]; simp only [Omg,mul_sum,mul_left_comm _ (oc _)]
    --> ⊢ ∫ (x : Config 2), ∑ x_1 ∈ range NT, oc x_1 * (f (x 0) * g (x 1) * rexp (-ot x_1 * ‖x 0 - x 1‖ ^ 2)) = …
    rw [integral_finsetSum _ fun t h => (i (gs (F.2.1 t (mem_range.1 h)))).const_mul _]
    --> ⊢ ∑ i ∈ range NT, ∫ (a : Config 2), oc i * (f (a 0) * g (a 1) * rexp (-ot i * ‖a 0 - a 1‖ ^ 2)) = …
    exact sum_congr rfl fun t h => by rw [integral_const_mul,j (gs (F.2.1 t (mem_range.1 h)))]
  rw [t]; simp only [e]
  rw [interaction_sum_sum (Om_slow F).weight _ _ _ _ (r _ _ _ _) (r _ _ _ _)]
  --> ⊢ ∑ i ∈ range nq, cc a c i * ∑ j ∈ range nq, cc b d j * ∫ (x : Space) (y : Space), YY (B.l a) m x * YY (B.l c) o x * rexp (-ex i * ‖x‖ ^ 2) * (YY (B.l b) n y * YY (B.l d) p y * rexp (-ex j * ‖y‖ ^ 2)) * Omg ‖x - y‖ = ∑ x ∈ range KK, (∑ P ∈ range nq, cc a c P * ∑ Q ∈ range nq, cc b d Q * ∑ t ∈ range NT, oc t * rk (B.l a + B.l c) (B.l b + B.l d) x (ex P) (ex Q) (ot t)) * ang x (B.l a) (B.l b) (B.l c) (B.l d) m n o p
  simp only [mul_sum,sum_mul]; rw [comm13 (range KK)]
  refine sum_congr rfl fun P hP => sum_congr rfl fun Q hQ => ?_
  --> P : ℕ;  hP : P ∈ range nq;  Q : ℕ;  hQ : Q ∈ range nq
  --> ⊢ cc a c P * (cc b d Q * ∫ (x : Space) (y : Space), YY (B.l a) m x * YY (B.l c) o x * rexp (-ex P * ‖x‖ ^ 2) * (YY (B.l b) n y * YY (B.l d) p y * rexp (-ex Q * ‖y‖ ^ 2)) * Omg ‖x - y‖) = ∑ d_1 ∈ range NT, ∑ a_1 ∈ range KK, cc a c P * (cc b d Q * (oc d_1 * rk (B.l a + B.l c) (B.l b + B.l d) a_1 (ex P) (ex Q) (ot d_1))) * ang a_1 (B.l a) (B.l b) (B.l c) (B.l d) m n o p
  rw [k (r _ _ _ _ P hP) (r _ _ _ _ Q hQ)]; simp only [mul_sum]; refine sum_congr rfl fun t ht => ?_
  --> t : ℕ;  ht : t ∈ range NT
  --> ⊢ cc a c P * (cc b d Q * (oc t * ∫ (x : Space) (y : Space), … * rexp (-ot t * ‖x - y‖ ^ 2))) = ∑ a_1 ∈ range KK, cc a c P * (cc b d Q * (oc t * rk (B.l a + B.l c) (B.l b + B.l d) a_1 (ex P) (ex Q) (ot t))) * …
  rw [wickY (B.hl a ha) (B.hl b hb) (B.hl c hc') (B.hl d hd) hm hn ho hp' (he P (mem_range.1 hP)) (he Q (mem_range.1 hQ)) (F.2.1 t (mem_range.1 ht))]
  --> ⊢ cc a c P * (cc b d Q * (oc t * ∑ j ∈ range KK, rk (B.l a + B.l c) (B.l b + B.l d) j (ex P) (ex Q) (ot t) * ang j (B.l a) (B.l b) (B.l c) (B.l d) m n o p)) = …
  simp only [mul_sum,mul_assoc]
def Ph (u : ℕ) (c : (_ : ℕ) × ℕ) (x : Config 2) := cp (B.l (u/B.n)) (B.l (u%B.n)) c.1 c.2 fun m n => B.pp (u/B.n,m) (u%B.n,n) x
@[fun_prop] lemma Ph_r (u c) : Rapid (B.Ph u c) := by unfold Ph cp; /-> ⊢ Rapid fun x => ∑ m ∈ ms (B.l (u / B.n)), ∑ n ∈ ms (B.l (u % B.n)), cg (B.l (u / B.n)) (B.l (u % B.n)) c.fst c.snd m n * (fun m n => B.pp (u / B.n, m) (u % B.n, n) x) m n -/ fun_prop
lemma dm {u n : ℕ} (h : u ∈ range (n*n)) : u/n<n ∧ u%n<n := by
  rw [mem_range] at h; exact ⟨Nat.div_lt_of_lt_mul h, Nat.mod_lt _ (Nat.pos_of_ne_zero (by rintro rfl; simp at h))⟩
def Up (R : ℕ → ℕ → ℕ → ℝ) := ∀ z : ((_ : ℕ) × ℕ) → ℕ → ℝ, ∫ x, OO x*(∑ i ∈ Ch ×ˢ range (B.n*B.n), z i.1 i.2*B.Ph i.2 i.1 x)^2 ≤ ∑ c ∈ Ch, quad (B.n*B.n) (R c.1) (z c)
lemma up (F : Om.Facts) (G : Ang.Facts) {ρ} (h : B.RadIs ρ) (r : ℕ → ℕ → ℕ → ℝ) (e : ℕ → ℕ → ℝ)
    (hr : ∀ u ∈ range (B.n*B.n), ∀ v ∈ range (B.n*B.n), ∀ j, act j (B.l (u/B.n)+B.l (v/B.n)) (B.l (u%B.n)+B.l (v%B.n))≠0 → r u v j=ρ (u/B.n) (u%B.n) (v/B.n) (v%B.n) j)
    (he : ∀ u v, e u v=∑ j ∈ range KK, |r u v j| *Numerics.ae (B.l (u/B.n)) (B.l (u%B.n)) (B.l (v/B.n)) (B.l (v%B.n)) j) :
    B.Up fun L u v => ∑ j ∈ range KK, r u v j*aw (B.l (u/B.n)) (B.l (u%B.n)) (B.l (v/B.n)) (B.l (v%B.n)) j L+if u=v then ∑ w ∈ range (B.n*B.n), (e u w+e w u)/2 else 0 := by
  intro z; have os := OO_s F
  --> z : (_ : ℕ) × ℕ → ℕ → ℝ;  os : Slow OO
  --> ⊢ ∫ (x : Config 2), OO x * (∑ i ∈ Ch ×ˢ range (B.n * B.n), z i.1 i.2 * B.Ph i.2 i.1 x) ^ 2 ≤ ∑ c ∈ Ch, quad (B.n * B.n) ((fun L u v => …) c.fst) (z c)
  have k (u) (hu : u ∈ range (B.n*B.n)) (v) (hv : v ∈ range (B.n*B.n)) : ∑ c ∈ Ch, ∑ d ∈ Ch, z c u*(∫ x, OO x*(B.Ph u c x*B.Ph v d x))*z d v ≤ ∑ c ∈ Ch, z c u*(∑ j ∈ range KK, r u v j*aw (B.l (u/B.n)) (B.l (u%B.n)) (B.l (v/B.n)) (B.l (v%B.n)) j c.1)*z c v+e u v*((∑ c ∈ Ch, z c u^2+∑ c ∈ Ch, z c v^2)/2) := by
    have i (c d) : ∫ x, OO x*(B.Ph u c x*B.Ph v d x)=∑ j ∈ range KK, ρ (u/B.n) (u%B.n) (v/B.n) (v%B.n) j*cp (B.l (u/B.n)) (B.l (u%B.n)) c.1 c.2 fun m n => cp (B.l (v/B.n)) (B.l (v%B.n)) d.1 d.2 (ang j (B.l (u/B.n)) (B.l (u%B.n)) (B.l (v/B.n)) (B.l (v%B.n)) m n) := by
      simp only [Ph,cp_cp]; simp only [← cp_mul,← cp_sum]
      rw [cp_int _ _ _ _ _ fun _ _ => by unfold cp; fun_prop]; refine cp_congr fun m hm n hn => ?_
      --> m : ℕ;  hm : m < 2 * B.l (u / B.n) + 1;  n : ℕ;  hn : n < 2 * B.l (u % B.n) + 1
      --> ⊢ (∫ (x : Config 2), cp (B.l (v / B.n)) (B.l (v % B.n)) d.fst d.snd fun m_1 n_1 => OO x * (B.pp (u / B.n, m) (u % B.n, n) x * B.pp (v / B.n, m_1) (v % B.n, n_1) x)) = cp (B.l (v / B.n)) (B.l (v % B.n)) d.fst d.snd fun m_1 n_1 => ∑ i ∈ range KK, ρ (u / B.n) (u % B.n) (v / B.n) (v % B.n) i * ang i (B.l (u / B.n)) (B.l (u % B.n)) (B.l (v / B.n)) (B.l (v % B.n)) m n m_1 n_1
      rw [cp_int _ _ _ _ _ fun _ _ => by fun_prop]
      --> ⊢ (cp (B.l (v / B.n)) (B.l (v % B.n)) d.fst d.snd fun m_1 n_1 => ∫ (x : Config 2), …) = …
      exact cp_congr fun o ho p hp => h _ (dm hu).1 _ (dm hu).2 _ (dm hv).1 _ (dm hv).2 m hm n hn o ho p hp
    simp only [i,he,mul_sum,sum_mul]; rw [sum_comm_cycle, sum_comm (s := Ch) (t := range KK), ← sum_add_distrib]
    refine sum_le_sum fun j hj => (chan _ _ (fun c => aw (B.l (u/B.n)) (B.l (u%B.n)) (B.l (v/B.n)) (B.l (v%B.n)) j c.1) _ _ _).trans_eq ?_
    --> j : ℕ;  hj : j ∈ range KK  ⊢ (long)
    rw [← ae_eq']
    by_cases a : act j (B.l (u/B.n)+B.l (v/B.n)) (B.l (u%B.n)+B.l (v%B.n))=0
    --> a : act j (B.l (u / B.n) + B.l (v / B.n)) (B.l (u % B.n) + B.l (v % B.n)) = 0  ⊢ (long)
    · rw [(G.2.1 _ (B.hl _ (dm hu).1) _ (B.hl _ (dm hu).2) _ (B.hl _ (dm hv).1) _ (B.hl _ (dm hv).2) j (mem_range.1 hj)).resolve_left (not_not.2 a)]
      --> ⊢ ∑ c ∈ Ch, z c u * (ρ (u / B.n) (u % B.n) (v / B.n) (v % B.n) j * …) * z c v + |ρ (u / B.n) (u % B.n) (v / B.n) (v % B.n) j| * 0 * … = ∑ x ∈ Ch, z x u * (r u v j * aw (B.l (u / B.n)) (B.l (u % B.n)) (B.l (v / B.n)) (B.l (v % B.n)) j x.fst) * z x v + |r u v j| * 0 * ((∑ c ∈ Ch, z c u ^ 2 + ∑ c ∈ Ch, z c v ^ 2) / 2)
      simp only [aw,if_pos a,mul_zero]
    --> a : ¬act j (B.l (u / B.n) + B.l (v / B.n)) (B.l (u % B.n) + B.l (v % B.n)) = 0  ⊢ (long)
    · rw [hr u hu v hv j a]
  refine le_trans (le_of_eq ?_) ((sum_le_sum fun u hu => sum_le_sum (k u hu)).trans_eq ?_)
  --> ⊢ … = ∑ i ∈ range (B.n * B.n), ∑ i_1 ∈ range (B.n * B.n), ∑ c ∈ Ch, ∑ d ∈ Ch, (z c i * ∫ (x : Config 2), OO x * (B.Ph i c x * B.Ph i_1 d x)) * z d i_1
  · have := integral_sum_mul_sum (μ := volume) (u := fun i x => OO x*B.Ph i.2 i.1 x) (w := fun i x => B.Ph i.2 i.1 x) (Ch ×ˢ range (B.n*B.n)) (Ch ×ˢ range (B.n*B.n)) (fun i => z i.1 i.2) (fun i => z i.1 i.2) fun _ _ _ _ => by fun_prop
    --> this : ∫ (x : Config 2), (∑ i ∈ Ch ×ˢ range (B.n * B.n), z i.1 i.2 * (OO x * B.Ph i.2 i.1 x)) * ∑ j ∈ Ch ×ˢ range (B.n * B.n), z j.1 j.2 * B.Ph j.2 j.1 x = ∑ i ∈ Ch ×ˢ range (B.n * B.n), ∑ j ∈ Ch ×ˢ range (B.n * B.n), (z i.1 i.2 * ∫ (x : Config 2), OO x * B.Ph i.2 i.1 x * B.Ph j.2 j.1 x) * z j.1 j.2
    simp only [mul_left_comm _ (OO _),← mul_sum,mul_assoc (OO _),← sq (∑ _ ∈ _, _)] at this
    --> this : ∫ (x : Config 2), OO x * (∑ i ∈ Ch ×ˢ range (B.n * B.n), z i.1 i.2 * B.Ph i.2 i.1 x) ^ 2 = ∑ x ∈ Ch ×ˢ range (B.n * B.n), ∑ x_1 ∈ Ch ×ˢ range (B.n * B.n), (z x.1 x.2 * ∫ (x_2 : Config 2), OO x_2 * (B.Ph x.2 x.1 x_2 * B.Ph x_1.2 x_1.1 x_2)) * z x_1.1 x_1.2
    rw [this]; simp only [sum_product_right]; /-> ⊢ ∑ x ∈ range (B.n * B.n), ∑ x_1 ∈ Ch, ∑ x_2 ∈ range (B.n * B.n), ∑ x_3 ∈ Ch, (z x_1 x * ∫ (x_4 : Config 2), OO x_4 * (B.Ph x x_1 x_4 * B.Ph x_2 x_3 x_4)) * z x_3 x_2 = … -/ exact sum_congr rfl fun _ _ => sum_comm
  --> ⊢ ∑ i ∈ range (B.n * B.n), ∑ i_1 ∈ range (B.n * B.n), (∑ c ∈ Ch, (z c i * ∑ j ∈ range KK, r i i_1 j * aw (B.l (i / B.n)) (B.l (i % B.n)) (B.l (i_1 / B.n)) (B.l (i_1 % B.n)) j c.fst) * z c i_1 + e i i_1 * ((∑ c ∈ Ch, z c i ^ 2 + ∑ c ∈ Ch, z c i_1 ^ 2) / 2)) = …
  · simp only [quad_add,quad_diagonal,sum_add_distrib]; congr 1
    --> ⊢ ∑ x ∈ range (B.n * B.n), ∑ x_1 ∈ range (B.n * B.n), ∑ c ∈ Ch, (z c x * ∑ j ∈ range KK, r x x_1 j * aw (B.l (x / B.n)) (B.l (x % B.n)) (B.l (x_1 / B.n)) (B.l (x_1 % B.n)) j c.fst) * z c x_1 = ∑ x ∈ Ch, quad (B.n * B.n) (fun i j => ∑ j_1 ∈ range KK, r i j j_1 * aw (B.l (i / B.n)) (B.l (i % B.n)) (B.l (j / B.n)) (B.l (j % B.n)) j_1 x.fst) (z x)
    · exact sum_comm_cycle
    --> ⊢ ∑ x ∈ range (B.n * B.n), ∑ x_1 ∈ range (B.n * B.n), e x x_1 * ((∑ c ∈ Ch, z c x ^ 2 + ∑ c ∈ Ch, z c x_1 ^ 2) / 2) = ∑ x ∈ Ch, ∑ i ∈ range (B.n * B.n), (∑ w ∈ range (B.n * B.n), (e i w + e w i) / 2) * z x i ^ 2
    rw [sum_comm (s := Ch)]; simp only [← mul_sum]; simp only [add_div,mul_add,sum_mul,add_mul,sum_add_distrib]; congr 1
    --> ⊢ ∑ x ∈ range (B.n * B.n), ∑ x_1 ∈ range (B.n * B.n), e x x_1 * ((∑ c ∈ Ch, z c x ^ 2) / 2) = ∑ x ∈ range (B.n * B.n), ∑ i ∈ range (B.n * B.n), e x i / 2 * ∑ i ∈ Ch, z i x ^ 2
    · refine sum_congr rfl fun _ _ => sum_congr rfl fun _ _ => ?_; /-> x✝³ : ℕ;  x✝² : x✝³ ∈ range (B.n * B.n);  x✝¹ : ℕ;  x✝ : x✝¹ ∈ range (B.n * B.n)  ⊢ e x✝³ x✝¹ * ((∑ c ∈ Ch, z c x✝³ ^ 2) / 2) = e x✝³ x✝¹ / 2 * ∑ i ∈ Ch, z i x✝³ ^ 2 -/ ring
    --> ⊢ ∑ x ∈ range (B.n * B.n), ∑ x_1 ∈ range (B.n * B.n), e x x_1 * ((∑ c ∈ Ch, z c x_1 ^ 2) / 2) = ∑ x ∈ range (B.n * B.n), ∑ i ∈ range (B.n * B.n), e i x / 2 * ∑ i ∈ Ch, z i x ^ 2
    · rw [sum_comm]; refine sum_congr rfl fun _ _ => sum_congr rfl fun _ _ => ?_; /-> x✝³ : ℕ;  x✝² : x✝³ ∈ range (B.n * B.n);  x✝¹ : ℕ;  x✝ : x✝¹ ∈ range (B.n * B.n)  ⊢ e x✝¹ x✝³ * ((∑ c ∈ Ch, z c x✝³ ^ 2) / 2) = e x✝¹ x✝³ / 2 * ∑ i ∈ Ch, z i x✝³ ^ 2 -/ ring
def ww (x y : Space) := B.chi x*B.chi y*SS ‖x-y‖
def Low (κ : ℝ) (W : R5) := ∀ u : Config 2 → ℝ, Test u → 2*dt B.n W (red B.l fun p q r s => (∫ y, B.f p (y 0)*B.f q (y 1)*u y)*∫ y, B.f r (y 0)*B.f s (y 1)*u y) ≤ κ*∫ y, B.ww (y 0) (y 1)*u y^2
end Bas
@[fun_prop] lemma soft_s (m : ℝ) : Slow fun x : Space => softCoulomb m ‖x‖ := by
  refine Slow.of_bounded (by simp only [softCoulomb_eq_boys]; have := (boys_antitone 0).measurable; fun_prop) (|2*m/√π| *boys 0 0) fun x => ?_
  --> x : Space  ⊢ |softCoulomb m ‖x‖| ≤ |2 * m / √π| * boys 0 0
  rw [softCoulomb_eq_boys,abs_mul,abs_of_nonneg (boys_nonneg ..)]; gcongr; /-> ⊢ boys 0 (m ^ 2 * ‖x‖ ^ 2) ≤ boys 0 0 -/ exact boys_antitone 0 (by positivity)
lemma soft_s' {E} [NormedAddCommGroup E] [NormedSpace ℝ E] [MeasurableSpace E] [BorelSpace E] (m : ℝ) {A : E → Space} (h : Tempered A) : Slow fun x => softCoulomb m ‖A x‖ := (soft_s m).comp h
lemma Bas.ww_w (B : Bas) {N} (i j : Fin N) : Weight fun x : Config N => B.ww (x i) (x j) := by
  have := soft_s' mK (A := fun x : Config N => x i-x j) (by fun_prop)
  --> this : Slow fun x => softCoulomb mK ‖x i - x j‖
  unfold Bas.ww SS; /-> ⊢ Weight fun x => B.chi (x i) * B.chi (x j) * (1 / ‖x i - x j‖ - softCoulomb mK ‖x i - x j‖ + dK) -/ exact Weight.slow_mul (Weight.add (Weight.sub (by fun_prop) this.weight) (by fun_prop)) (by fun_prop)
open Bas in
lemma Bas.low (B : Bas) (F : Om.Facts) {R} (h : B.Up R) (X : ℕ → ℕ → ℕ → ℝ) {κ : ℝ} (hk : 0≤κ) (w : ℕ → ℕ → ℕ → ℝ)
    (hw : ∀ L a b, w L a b=2*X L a b-∑ i ∈ range (B.n*B.n), ∑ j ∈ range (B.n*B.n), X L i a*R L i j*X L j b) :
    B.Low κ fun L a b c d => if L<LB then κ/2*w L (B.n*a+b) (B.n*c+d) else 0 := by
  intro u hu; have os := OO_s F
  --> u : Config 2 → ℝ;  hu : Test u;  os : Slow OO
  --> ⊢ 2 * dt B.n (fun L a b c d => …) (red B.l fun p q r s => (∫ (y : Config 2), B.f p (y 0) * B.f q (y 1) * u y) * ∫ (y : Config 2), B.f r (y 0) * B.f s (y 1) * u y) ≤ κ * ∫ (y : Config 2), B.ww (y 0) (y 1) * u y ^ 2
  let v (x : Config 2) := B.chi (x 0)*B.chi (x 1)*u x
  have hv : Rapid v := by fun_prop
  let y (c i) := ∫ x, B.Ph i c x*v x
  have hy (L M i) (hi : i ∈ range (B.n*B.n)) : (cp (B.l (i/B.n)) (B.l (i%B.n)) L M fun m n => ∫ y, B.f (i/B.n,m) (y 0)*B.f (i%B.n,n) (y 1)*u y)=y ⟨L,M⟩ i := by
    simp only [y,Ph,← cp_mul']; rw [cp_int _ _ _ _ _ fun _ _ => by fun_prop]
    --> ⊢ … = cp (B.l (i / B.n)) (B.l (i % B.n)) L M fun m n => ∫ (x : Config 2), B.pp (i / B.n, m) (i % B.n, n) x * v x
    refine cp_congr fun m hm n hn => ?_; congr 1; ext x; simp only [f,dm hi,hm,hn,and_self,if_true,pp,v]; /-> m : ℕ;  hm : m < 2 * B.l (i / B.n) + 1;  n : ℕ;  hn : n < 2 * B.l (i % B.n) + 1;  x : Config 2  ⊢ 1 * (B.chi (x 0) * B.ph (i / B.n, m) (x 0 - B.c)) * (1 * (B.chi (x 1) * B.ph (i % B.n, n) (x 1 - B.c))) * u x = B.ph (i / B.n, m) (x 0 - B.c) * B.ph (i % B.n, n) (x 1 - B.c) * (B.chi (x 0) * B.chi (x 1) * u x) -/ ring
  refine le_trans (le_of_eq (b := κ*∑ c ∈ Ch, quad (B.n*B.n) (w c.1) (y c)) ?_) (mul_le_mul_of_nonneg_left ?_ hk)
  --> ⊢ … = κ * ∑ c ∈ Ch, quad (B.n * B.n) (w c.fst) (y c)
  · simp only [dt,s5,s4_flat,Nat.div_add_mod,ite_mul,zero_mul,sum_ite_irrel,sum_const_zero]
    --> ⊢ (2 * ∑ x ∈ range KK, if x < LB then ∑ x_1 ∈ range (B.n * B.n), ∑ x_2 ∈ range (B.n * B.n), κ / 2 * w x x_1 x_2 * red B.l (fun p q r s => …) x (x_1 / B.n) (x_1 % B.n) (x_2 / B.n) (x_2 % B.n) else 0) = …
    rw [show KK=LB+6 from rfl,sum_if_lt]; simp only [Ch,sum_sigma,quad,red,← cp_cp,mul_sum]
    refine sum_congr rfl fun L _ => ?_; rw [sum_comm_cycle]
    --> L : ℕ;  x✝ : L ∈ range LB  ⊢ (long)
    refine sum_congr rfl fun M _ => sum_congr rfl fun i hi => sum_congr rfl fun j hj => ?_
    --> M : ℕ;  x✝ : M ∈ ms L;  i : ℕ;  hi : i ∈ range (B.n * B.n);  j : ℕ;  hj : j ∈ range (B.n * B.n)
    --> ⊢ 2 * (κ / 2 * w L i j * ((cp (B.l (i / B.n)) (B.l (i % B.n)) L M fun m n => ∫ (y : Config 2), B.f (i / B.n, m) (y 0) * B.f (i % B.n, n) (y 1) * u y) * cp (B.l (j / B.n)) (B.l (j % B.n)) L M fun o p => ∫ (y : Config 2), B.f (j / B.n, o) (y 0) * B.f (j % B.n, p) (y 1) * u y)) = κ * (y ⟨L, M⟩ i * w L i j * y ⟨L, M⟩ j)
    rw [hy _ _ _ hi,hy _ _ _ hj]; /-> ⊢ 2 * (κ / 2 * w L i j * (y ⟨L, M⟩ i * y ⟨L, M⟩ j)) = κ * (y ⟨L, M⟩ i * w L i j * y ⟨L, M⟩ j) -/ ring
  --> ⊢ ∑ c ∈ Ch, quad (B.n * B.n) (w c.fst) (y c) ≤ ∫ (y : Config 2), B.ww (y 0) (y 1) * u y ^ 2
  simp only [fun L => funext₂ (hw L),quadXX,sum_sub_distrib]
  --> ⊢ (∑ x ∈ Ch, 2 * ∑ a ∈ range (B.n * B.n), (∑ b ∈ range (B.n * B.n), y x b * X x.fst a b) * y x a - ∑ x ∈ Ch, quad (B.n * B.n) (R x.fst) fun a => ∑ b ∈ range (B.n * B.n), y x b * X x.fst a b) ≤ …
  obtain ⟨z,hz⟩ : ∃ z : _ → ℕ → ℝ, ∀ c a, ∑ b ∈ range (B.n*B.n), y c b*X c.1 a b=z c a := ⟨_,fun _ _ => rfl⟩
  --> z : (_ : ℕ) × ℕ → ℕ → ℝ
  --> hz : ∀ (c : (_ : ℕ) × ℕ) (a : ℕ), ∑ b ∈ range (B.n * B.n), y c b * X c.fst a b = z c a
  simp only [hz,← mul_sum]
  --> ⊢ (2 * ∑ i ∈ Ch, ∑ x ∈ range (B.n * B.n), z i x * y i x - ∑ x ∈ Ch, quad (B.n * B.n) (R x.fst) fun a => z x a) ≤ …
  let g (x) := ∑ i ∈ Ch ×ˢ range (B.n*B.n), z i.1 i.2*B.Ph i.2 i.1 x
  have hg : Rapid g := by fun_prop
  have e : ∫ x, g x*v x=∑ c ∈ Ch, ∑ a ∈ range (B.n*B.n), z c a*y c a := by
    simp only [g,sum_mul,mul_assoc]; rw [integral_finsetSum _ fun _ _ => by fun_prop]; /-> ⊢ ∑ i ∈ Ch ×ˢ range (B.n * B.n), ∫ (a : Config 2), z i.1 i.2 * (B.Ph i.2 i.1 a * v a) = … -/ simp only [integral_const_mul,sum_product,y]
  refine (sub_le_sub_left (h z) _).trans ?_
  --> ⊢ … - ∫ (x : Config 2), OO x * (∑ i ∈ Ch ×ˢ range (B.n * B.n), z i.1 i.2 * B.Ph i.2 i.1 x) ^ 2 ≤ …
  change _-∫ x, OO x*g x^2 ≤ _
  --> ⊢ … - ∫ (x : Config 2), OO x * g x ^ 2 ≤ …
  rw [← e,← integral_const_mul,← integral_sub (by fun_prop) (by fun_prop)]
  --> ⊢ ∫ (a : Config 2), 2 * (g a * v a) - OO a * g a ^ 2 ≤ ∫ (y : Config 2), B.ww (y 0) (y 1) * u y ^ 2
  refine integral_mono_ae (by fun_prop) ((B.ww_w 0 1).mul_rapid (by fun_prop)).integrable ?_
  --> ⊢ (fun a => 2 * (g a * v a) - OO a * g a ^ 2) ≤ᵐ[volume] fun y => B.ww (y 0) (y 1) * u y ^ 2
  filter_upwards [ae_distinct] with x hx
  --> x : Config 2;  hx : ∀ (i j : Fin 2), i ≠ j → x i ≠ x j
  --> ⊢ 2 * (g x * v x) - OO x * g x ^ 2 ≤ B.ww (x 0) (x 1) * u x ^ 2
  have r : 0<‖x 0-x 1‖ := norm_sub_pos_iff.2 (hx 0 1 (by decide))
  have p := SS_pos F r
  --> p : 0 < SS ‖x 0 - x 1‖
  have o := mul_le_mul_of_nonneg_right ((div_le_iff₀ p).2 (Omg_ge F r)) (sq_nonneg (g x))
  --> o : 1 / SS ‖x 0 - x 1‖ * g x ^ 2 ≤ Omg ‖x 0 - x 1‖ * g x ^ 2
  have : B.ww (x 0) (x 1)*u x^2=SS ‖x 0-x 1‖*v x^2 := by simp only [ww,v,chi]; /-> ⊢ ((if ‖x 0 - B.c‖ ≤ B.R then 1 else 0) * if ‖x 1 - B.c‖ ≤ B.R then 1 else 0) * SS ‖x 0 - x 1‖ * u x ^ 2 = SS ‖x 0 - x 1‖ * (((if ‖x 0 - B.c‖ ≤ B.R then 1 else 0) * if ‖x 1 - B.c‖ ≤ B.R then 1 else 0) * u x) ^ 2 -/ split_ifs <;> ring
  rw [this,OO]; /-> ⊢ 2 * (g x * v x) - Omg ‖x 0 - x 1‖ * g x ^ 2 ≤ SS ‖x 0 - x 1‖ * v x ^ 2 -/ linear_combination o+amgm p (v x) (g x)
end
end

-- Module Fld
section
noncomputable section
open Finset Real QM Numerics
def FA (w v u : Space → ℝ) := ∫ x, w x*(gradSq u x/2)+v x*u x^2
def FN {N} (w v : Space → ℝ) (ψ : Config N → ℝ) (i : Fin N) := (∫ x, w (x i)*gradSqOf i ψ x)/2+∫ x, v (x i)*ψ x^2
lemma lifts_FA {N} {ψ : Config N → ℝ} (h : Test ψ) (i) {w v} (hw : Weight w) (hv : Weight v) : (Slice.one i).Lifts ψ (FA w v) (FN w v ψ i) := by
  have := ((lifts_gradSq h i hw).div_const 2).add ((Slice.one i).lifts_mean h.rapid hv)
  --> this : (Slice.one i).Lifts ψ (fun u => (∫ (y : Space), w y * gradSq u y) / 2 + ∫ (y : Space), v y * u y ^ 2) ((∫ (x : Config N), w (x i) * gradSqOf i ψ x) / 2 + ∫ (x : Config N), v ((Slice.one i).get x) * ψ x ^ 2)
  have e {u} (hu : Test u) : FA w v u=(∫ x, w x*gradSq u x)/2+∫ x, v x*u x^2 := by
    rw [FA,integral_add (by fun_prop) (by fun_prop),← integral_div]; /-> ⊢ (∫ (a : Space), w a * (gradSq u a / 2)) + ∫ (a : Space), v a * u a ^ 2 = (∫ (a : Space), w a * gradSq u a / 2) + ∫ (x : Space), v x * u x ^ 2 -/ simp only [mul_div_assoc]
  unfold Slice.Lifts at *; simp only [fun x => e ((Slice.one i).test h x)]; exact this
structure Mesh where
  M : ℕ
  K : ℕ
  Z : ℝ
  g : ℕ → ℝ
  th : ℕ → ℝ
  U : ℕ → ℝ
  gc : ℕ → ℝ
  hK : K≤M
  g0 : g 0=0
  gM : g (M+1)=0
  mono : ∀ j<M+1, ∀ i<j+1, g i≤g j
  hth : ∀ i<K, 0≤th i
def flux (c : Space) (u : Space → ℝ) (x : Space) := ∑ k, (x k-c k)*(u x*pd (unit k) u x)
lemma nsq (x c : Space) : ‖x-c‖^2=∑ k, (x k-c k)^2 := by simp [EuclideanSpace.real_norm_sq_eq]
lemma field1 (c : Space) {ρ : ℝ} (h : 0≤ρ) {u} (hu : Test u) : let F := fun x => if ‖x-c‖≤ρ then (ρ^2-‖x-c‖^2)*flux c u x+(3*ρ^2-5*‖x-c‖^2)/2*u x^2 else 0; Integrable F ∧ ∫ x, F x=0 := by
  intro F
  --> F : Space → ℝ  ⊢ Integrable F volume ∧ ∫ (x : Space), F x = 0
  let G (k : Fin 3) (x : Space) := max (ρ^2-‖x-c‖^2) 0*((x k-c k)*(u x*u x))
  have hG (k) : Trial (G k) := by fun_prop
  have e : (fun x => (∑ k, pd (unit k) (G k) x)/2) =ᵐ[volume] F := by
    filter_upwards [measure_eq_zero_iff_ae_notMem.1 (Measure.addHaar_sphere volume c ρ)] with x hx
    --> x : Space;  hx : x ∉ Metric.sphere c ρ  ⊢ (∑ k, pd (unit k) (G k) x) / 2 = F x
    rw [mem_sphere_iff_norm] at hx
    --> hx : ¬‖x - c‖ = ρ
    have ct : ContinuousAt (fun y : Space => ‖y-c‖) x := by fun_prop
    rcases lt_or_gt_of_ne hx with l|l
    --> l : ‖x - c‖ < ρ
    · have q (k) : pd (unit k) (G k) x=pd (unit k) (fun x => (ρ^2-∑ j, (x j-c j)^2)*((x k-c k)*(u x*u x))) x := by
        unfold pd; congr 1; apply Filter.EventuallyEq.fderiv_eq
        --> ⊢ G k =ᶠ[nhds x] fun x => (ρ ^ 2 - ∑ j, (x.ofLp j - c.ofLp j) ^ 2) * ((x.ofLp k - c.ofLp k) * (u x * u x))
        filter_upwards [ct.eventually_lt_const l] with y hy
        --> y : Space;  hy : ‖y - c‖ < ρ
        --> ⊢ G k y = (ρ ^ 2 - ∑ j, (y.ofLp j - c.ofLp j) ^ 2) * ((y.ofLp k - c.ofLp k) * (u y * u y))
        simp only [G,← nsq]; /-> ⊢ max (ρ ^ 2 - ‖y - c‖ ^ 2) 0 * … = (ρ ^ 2 - ‖y - c‖ ^ 2) * ((y.ofLp k - c.ofLp k) * (u y * u y)) -/ rw [max_eq_left (by nlinarith [norm_nonneg (y-c)])]
      have d := hu.differentiable
      --> d : Differentiable ℝ u
      simp only [q,F,if_pos l.le,nsq,flux]
      --> ⊢ (∑ x_1, pd (unit x_1) (fun x => (ρ ^ 2 - ∑ x_2, (x.ofLp x_2 - c.ofLp x_2) ^ 2) * ((x.ofLp x_1 - c.ofLp x_1) * (u x * u x))) x) / 2 = (ρ ^ 2 - ∑ x_1, (x.ofLp x_1 - c.ofLp x_1) ^ 2) * ∑ x_1, (x.ofLp x_1 - c.ofLp x_1) * (u x * pd (unit x_1) u x) + (3 * ρ ^ 2 - 5 * ∑ x_1, (x.ofLp x_1 - c.ofLp x_1) ^ 2) / 2 * u x ^ 2
      simp (disch := fun_prop) only [pd_mul,pd_sub,pd_const,pd_sum,pd_pow,pd_coord]
      --> ⊢ (∑ x_1, ((0 - ∑ x_2, ↑2 * (x.ofLp x_2 - c.ofLp x_2) ^ (2 - 1) * ((if x_2 = x_1 then 1 else 0) - 0)) * … + (ρ ^ 2 - ∑ x_2, (x.ofLp x_2 - c.ofLp x_2) ^ 2) * (((if True then 1 else 0) - 0) * (u x * u x) + (x.ofLp x_1 - c.ofLp x_1) * (pd (unit x_1) u x * u x + u x * pd (unit x_1) u x)))) / 2 = …
      simp [Fin.sum_univ_three]; ring
    --> l : ρ < ‖x - c‖
    · have q (k) : pd (unit k) (G k) x=pd (unit k) (fun x => 0) x := by
        unfold pd; congr 1; apply Filter.EventuallyEq.fderiv_eq
        --> ⊢ G k =ᶠ[nhds x] fun x => 0
        filter_upwards [ct.eventually_const_lt l] with y hy
        --> y : Space;  hy : ρ < ‖y - c‖  ⊢ G k y = 0
        simp only [G]; /-> ⊢ max (ρ ^ 2 - ‖y - c‖ ^ 2) 0 * ((y.ofLp k - c.ofLp k) * (u y * u y)) = 0 -/ rw [max_eq_right (by nlinarith),zero_mul]
      simp [q,F,l.not_ge,pd_const]
  clear_value G
  refine ⟨Integrable.congr (by fun_prop) e,?_⟩
  --> ⊢ ∫ (x : Space), F x = 0
  rw [← integral_congr_ae e,integral_div,integral_finsetSum _ fun _ _ => by fun_prop]; /-> ⊢ (∑ i, ∫ (a : Space), pd (unit i) (G i) a) / 2 = 0 -/ simp [integral_pd (hG _)]
namespace Mesh
variable (m : Mesh)
def st (c : ℕ → ℝ) (r : ℝ) := c (idx m.g m.M r)
def cut (c : ℕ → ℝ) := m.st fun i => if i< m.K then c i else 0
def w := m.cut m.th
def v (r : ℝ) := m.cut m.U r-m.cut (fun _ => m.Z) r/r
lemma st_m (c) : Measurable (m.st c) := (measurable_of_countable c).comp (Monotone.measurable (f := idx m.g m.M) fun _ _ h => Nat.findGreatest_mono_left (fun _ k => lt_of_lt_of_le k h) _)
lemma st_b (c) : ∃ C, ∀ r, |m.st c r| ≤ C := ⟨∑ i ∈ range (m.M+1), |c i|, fun _ => single_le_sum (fun i _ => abs_nonneg (c i)) (mem_range_succ_iff.2 (idx_le ..))⟩
lemma st_s (c) (p : Space) : Slow fun x => m.st c ‖x-p‖ := (m.st_b c).elim fun C h => Slow.of_bounded ((m.st_m c).comp (by fun_prop)) C fun _ => h _
lemma w_s (p : Space) : Slow fun x => m.w ‖x-p‖ := m.st_s (fun i => if i< m.K then m.th i else 0) p
lemma v_w (p : Space) : Weight fun x => m.v ‖x-p‖ := by
  simp only [v,cut,div_eq_mul_one_div (m.st _ _)]; /-> ⊢ Weight fun x => m.st (fun i => if i < m.K then m.U i else 0) ‖x - p‖ - m.st (fun i => if i < m.K then m.Z else 0) ‖x - p‖ * (1 / ‖x - p‖) -/ exact (m.st_s _ p).weight.sub (Weight.slow_mul (by fun_prop) (m.st_s _ p))
lemma gn {i} (h : i ≤ m.M) : 0 ≤ m.g i := m.g0 ▸ m.mono i (by omega) 0 (by omega)
lemma lt_iff {r k} (h : 0<r) (hk : k ≤ m.M) : idx m.g m.M r<k ↔ r ≤ m.g k := by
  refine ⟨fun a => (idx_hi (by omega)).trans (m.mono k (by omega) (idx m.g m.M r+1) (by omega)), fun a => ?_⟩
  --> a : r ≤ m.g k  ⊢ idx m.g m.M r < k
  by_contra b; have := idx_lo m.M (m.g0.trans_lt h)
  --> b : ¬idx m.g m.M r < k;  this : m.g (idx m.g m.M r) < r  ⊢ False
  linarith [m.mono _ (Nat.lt_succ_of_le (idx_le m.g m.M r)) k (by omega)]
lemma cell {i x y} (h : i< m.M) (a : m.g i≤x) (b : y ≤ m.g (i+1)) : ∀ r ∈ Set.Ioc x y, m.st m.th r=m.th i ∧ m.st m.U r=m.U i := by
  intro r ⟨c,d⟩; have p : 0<r := by linarith [m.gn h.le]
  --> r : ℝ;  c : x < r;  d : r ≤ y
  have := (m.lt_iff p h).2 (d.trans b); have := (m.lt_iff p h.le).not.2 (by linarith)
  --> this✝ : idx m.g m.M r < i.succ;  this : ¬idx m.g m.M r < i
  simp [st,show idx m.g m.M r=i by omega]
def ga (i : ℕ) := ∑ k ∈ range m.K, if i<k+1 then m.gc k*m.g (k+1)^2 else 0
def gb (i : ℕ) := ∑ k ∈ range m.K, if i<k+1 then m.gc k else 0
def gam (r : ℝ) := m.st m.ga r-m.st m.gb r*r^2
def dv (r : ℝ) := (3*m.st m.ga r-5*m.st m.gb r*r^2)/2
lemma field (c : Space) {u} (hu : Test u) : let F := fun x => m.gam ‖x-c‖*flux c u x+m.dv ‖x-c‖*u x^2; Integrable F ∧ ∫ x, F x=0 := by
  intro F
  --> F : Space → ℝ  ⊢ Integrable F volume ∧ ∫ (x : Space), F x = 0
  have kk {k} (h : k ∈ range m.K) : k+1 ≤ m.M := (mem_range.1 h).trans_le m.hK
  have f (k) (h : k ∈ range m.K) := field1 c (m.gn (kk h)) hu
  --> f : ∀ k ∈ range m.K, have F := fun x => if ‖x - c‖ ≤ m.g (k + 1) then (m.g (k + 1) ^ 2 - ‖x - c‖ ^ 2) * flux c u x + (3 * m.g (k + 1) ^ 2 - 5 * ‖x - c‖ ^ 2) / 2 * u x ^ 2 else 0; Integrable F volume ∧ ∫ (x : Space), F x = 0
  have e : (fun x => ∑ k ∈ range m.K, m.gc k*if ‖x-c‖ ≤ m.g (k+1) then (m.g (k+1)^2-‖x-c‖^2)*flux c u x+(3*m.g (k+1)^2-5*‖x-c‖^2)/2*u x^2 else 0) =ᵐ[volume] F := by
    filter_upwards [volume.ae_ne c] with x hx
    --> x : Space;  hx : x ≠ c  ⊢ (∑ k ∈ range m.K, …) = F x
    simp only [F,gam,dv,st,ga,gb,mul_sum,sum_mul,← sum_sub_distrib,sum_div,← sum_add_distrib]
    --> ⊢ … = ∑ x_1 ∈ range m.K, (((if idx m.g m.M ‖x - c‖ < x_1 + 1 then m.gc x_1 * m.g (x_1 + 1) ^ 2 else 0) - (if idx m.g m.M ‖x - c‖ < x_1 + 1 then m.gc x_1 else 0) * ‖x - c‖ ^ 2) * flux c u x + ((3 * if idx m.g m.M ‖x - c‖ < x_1 + 1 then m.gc x_1 * m.g (x_1 + 1) ^ 2 else 0) - (5 * if idx m.g m.M ‖x - c‖ < x_1 + 1 then m.gc x_1 else 0) * ‖x - c‖ ^ 2) / 2 * u x ^ 2)
    refine sum_congr rfl fun k h => ?_; simp only [m.lt_iff (norm_sub_pos_iff.2 hx) (kk h)]; /-> k : ℕ;  h : k ∈ range m.K  ⊢ (m.gc k * …) = ((if ‖x - c‖ ≤ m.g (k + 1) then m.gc k * m.g (k + 1) ^ 2 else 0) - (if ‖x - c‖ ≤ m.g (k + 1) then m.gc k else 0) * ‖x - c‖ ^ 2) * flux c u x + ((3 * if ‖x - c‖ ≤ m.g (k + 1) then m.gc k * m.g (k + 1) ^ 2 else 0) - (5 * if ‖x - c‖ ≤ m.g (k + 1) then m.gc k else 0) * ‖x - c‖ ^ 2) / 2 * u x ^ 2 -/ split_ifs <;> ring
  refine ⟨(integrable_finsetSum _ fun k h => (f k h).1.const_mul _).congr e,?_⟩
  --> ⊢ ∫ (x : Space), F x = 0
  rw [← integral_congr_ae e,integral_finsetSum _ fun k h => (f k h).1.const_mul _]
  --> ⊢ (∑ i ∈ range m.K, ∫ (a : Space), m.gc i * if ‖a - c‖ ≤ m.g (i + 1) then (m.g (i + 1) ^ 2 - ‖a - c‖ ^ 2) * flux c u a + (3 * m.g (i + 1) ^ 2 - 5 * ‖a - c‖ ^ 2) / 2 * u a ^ 2 else 0) = 0
  exact sum_eq_zero fun k h => by rw [integral_const_mul,(f k h).2,mul_zero]
def gmid (i : ℕ) := m.ga i-m.gb i*(m.g i^2+m.g (i+1)^2)/2
def gerr (i : ℕ) := |m.gb i| *((m.g (i+1)^2-m.g i^2)/2)*m.g (i+1)
def wl (B : ℕ → ℝ) (i : ℕ) := B i+(if i< m.K then -m.U i else -m.Z/m.g i)+(3*m.ga i-max (5*m.gb i*m.g i^2) (5*m.gb i*m.g (i+1)^2))/2
lemma lemax (t : ℝ) {a x b : ℝ} (h : a≤x) (k : x≤b) : t*x ≤ max (t*a) (t*b) := by
  rcases le_total 0 t with u|u
  · exact le_max_of_le_right (by nlinarith)
  · exact le_max_of_le_left (by nlinarith)
lemma info (hZ : 0 ≤ m.Z) (hp : 0< m.g m.K) {r} (h : 0<r) (B : ℕ → ℝ) {i} (e : idx m.g m.M r=i) : |m.gam r-m.gmid i| *r ≤ m.gerr i ∧ (∀ t, t*m.gmid i*r^2 ≤ max (t*m.gmid i*m.g i^2) (t*m.gmid i*m.g (i+1)^2)) ∧ m.wl B i ≤ B i-m.Z/r-m.v r+m.dv r := by
  have lo := idx_lo m.M (m.g0.trans_lt h); have le := idx_le m.g m.M r; rw [e] at lo le
  --> lo : m.g i < r;  le : i ≤ m.M
  have := m.gn le; have := m.hK
  --> this✝ : 0 ≤ m.g i;  this : m.K ≤ m.M
  simp only [gam,dv,v,cut,st,e,wl,gerr,gmid]
  split_ifs with k
  --> k : i < m.K  ⊢ (long)
  · have hi := idx_hi (show idx m.g m.M r< m.M by omega); rw [e] at hi
    --> hi : r ≤ m.g (i + 1)  ⊢ (long)
    have a : m.g i^2≤r^2 := by gcongr
    have b : r^2 ≤ m.g (i+1)^2 := by gcongr
    refine ⟨mul_le_mul_of_nonneg ?_ hi (abs_nonneg _) (by linarith), fun t => lemax _ a b, by linarith [lemax (5*m.gb i) a b]⟩
    --> ⊢ |m.ga i - m.gb i * r ^ 2 - (m.ga i - m.gb i * (m.g i ^ 2 + m.g (i + 1) ^ 2) / 2)| ≤ |m.gb i| * ((m.g (i + 1) ^ 2 - m.g i ^ 2) / 2)
    rw [show m.ga i-m.gb i*r^2-(m.ga i-m.gb i*(m.g i^2+m.g (i+1)^2)/2)=m.gb i*((m.g i^2+m.g (i+1)^2)/2-r^2) by ring,abs_mul]
    --> ⊢ |m.gb i| * |(m.g i ^ 2 + m.g (i + 1) ^ 2) / 2 - r ^ 2| ≤ |m.gb i| * ((m.g (i + 1) ^ 2 - m.g i ^ 2) / 2)
    gcongr _*?_; /-> ⊢ |(m.g i ^ 2 + m.g (i + 1) ^ 2) / 2 - r ^ 2| ≤ (m.g (i + 1) ^ 2 - m.g i ^ 2) / 2 -/ exact abs_le.2 ⟨by linarith,by linarith⟩
  --> k : ¬i < m.K  ⊢ (long)
  · have a : m.ga i=0 := sum_eq_zero fun j h => if_neg (by simp at h; /-> j : ℕ;  h : j < m.K  ⊢ ¬i < j + 1 -/ omega)
    have b : m.gb i=0 := sum_eq_zero fun j h => if_neg (by simp at h; omega)
    have := div_le_div_of_nonneg_left hZ (hp.trans_le (m.mono i (by omega) m.K (by omega))) lo.le
    --> this : m.Z / r ≤ m.Z / m.g i  ⊢ (long)
    simp [a,b,neg_div]; /-> ⊢ B i ≤ B i - m.Z / r + m.Z / m.g i -/ linarith
end Mesh
end
end

-- Module Hol
section
noncomputable section
open Finset Real QM Numerics
def Idx (n : ℕ) (l : ℕ → ℕ) : Finset ((_ : ℕ) × ℕ) := (range n).sigma fun a => ms (l a)
def Hole (n : ℕ) (l : ℕ → ℕ) (γ : N2 → N2 → ℝ) (Γ : T4) (s : N2 → N2 → ℝ) := ∀ p, ∑ b ∈ range n, ∑ k ∈ ms (l b), (2*s (b,k) p*(s (b,k) p-γ (b,k) p)+2*s p p*γ (b,k) (b,k)-Γ p (b,k) p (b,k)) ≤ 16*(2*s p p-γ p p)
section
open QM.Fock QM.FockSpace
lemma fbessel {ι} (I : Finset ι) (f : ι → Space → ℝ) (hf : ∀ i, Rapid (f i)) (h : ∀ c : ι → ℝ, ∑ i ∈ I, ∑ j ∈ I, c i*(∫ y, f i y*f j y)*c j ≤ ∑ i ∈ I, c i^2) (s) (u : Fock) :
    ∑ i ∈ I, inner ℝ (destroy s (f i) u) (destroy s (f i) u) ≤ inner ℝ u (number s (fun _ => 1) u) := by
  have hF (i) := tame_orbital ⟨s,0⟩ (hf i)
  --> hF : ∀ (i : ι), Tame (tag { spin := s, copy := 0 } (f i))
  have bd := (Bounded.const (X := Space) 1).onSpin s
  --> bd : Bounded (onSpin s fun x => 1)
  refine sum_remove_le u (fun p _ => hF p) bd fun w hw => ?_
  --> w : Label × Space → ℝ;  hw : Tame w
  --> ⊢ ∑ i ∈ I, (∫ (y : Label × Space), tag { spin := s, copy := 0 } (f i) y * w y) ^ 2 ≤ ∫ (y : Label × Space), onSpin s (fun x => 1) y * w y * w y
  refine le_of_eq_of_le (sum_congr rfl fun p hp => ?_) ((bessel_of_gram_le I (fun p _ => (hF p).memLp) (fun c => ?_) (bd.mul_tame hw).memLp).trans_eq ?_)
  --> p : ι;  hp : p ∈ I
  --> ⊢ (∫ (y : Label × Space), tag { spin := s, copy := 0 } (f p) y * w y) ^ 2 = (∫ (x : Label × Space), tag { spin := s, copy := 0 } (f p) x * (onSpin s (fun x => 1) x * w x)) ^ 2
  · congr 2; ext z; /-> z : Label × Space  ⊢ tag { spin := s, copy := 0 } (f p) z * w z = tag { spin := s, copy := 0 } (f p) z * (onSpin s (fun x => 1) z * w z) -/ by_cases e : z.1=⟨s,0⟩ <;> simp [tag,onSpin,e]
  --> c : ι → ℝ
  --> ⊢ ∑ i ∈ I, ∑ j ∈ I, (c i * ∫ (x : Label × Space), tag { spin := s, copy := 0 } (f i) x * tag { spin := s, copy := 0 } (f j) x) * c j ≤ ∑ i ∈ I, c i ^ 2
  · simp only [integral_tag (volume_label _)]; /-> ⊢ ∑ x ∈ I, ∑ x_1 ∈ I, (c x * ∫ (y : Space), f x y * tag { spin := s, copy := 0 } (f x_1) ({ spin := s, copy := 0 }, y)) * c x_1 ≤ ∑ i ∈ I, c i ^ 2 -/ simpa [tag] using h c
  --> ⊢ ∫ (x : Label × Space), (onSpin s (fun x => 1) x * w x) ^ 2 = …
  · simp +contextual [onSpin,sq]
lemma hole_fock {S : ℕ → ℕ → ℝ} {n l} {ψ : Config 15 → ℝ} (hψ : Rapid ψ) (h1 : inner ℝ (embed 8 ψ) (embed 8 ψ)=1) (f : N2 → Space → ℝ) (hf : ∀ p, Rapid (f p)) (hl : ∀ a<n, l a<LN)
    (P : psd n fun a c => (if a=c then 1 else 0)-S a c)
    (ov : ∀ a<n, ∀ c<n, ∀ m<2*l a+1, ∀ o<2*l c+1, ∫ y, f (a,m) y*f (c,o) y=dl S (a,m) (c,o)) :
    Hole n l (fun p q => ∑ s ∈ range 2, inner ℝ (destroy s (f p) (embed 8 ψ)) (destroy s (f q) (embed 8 ψ)))
      (fun p q r u => ∑ s ∈ range 2, ∑ t ∈ range 2, inner ℝ (destroy t (f q) (destroy s (f p) (embed 8 ψ))) (destroy t (f u) (destroy s (f r) (embed 8 ψ)))) (fun p q => ∫ y, f p y*f q y) := by
  have nu (s) : number s (fun _ => 1) (embed 8 ψ)=(spinCount 15 8 s:ℝ)•embed 8 ψ := by
    simp [number_embed s hψ measurable_const fun _ => le_refl |(1:ℝ)|, card_spin (show 8≤15 by simp), embed_smul hψ]
  --> nu : ∀ (s : ℕ), (number s fun x => 1) (embed 8 ψ) = ↑(spinCount 15 8 s) • embed 8 ψ
  generalize embed 8 ψ=Ψ at *
  --> Ψ : Fock;  h1 : inner ℝ Ψ Ψ = 1;  nu : ∀ (s : ℕ), (number s fun x => 1) Ψ = ↑(spinCount 15 8 s) • Ψ
  --> ⊢ Hole n l (fun p q => ∑ s ∈ range 2, inner ℝ ((destroy s (f p)) Ψ) ((destroy s (f q)) Ψ)) (fun p q r u => ∑ s ∈ range 2, ∑ t ∈ range 2, inner ℝ ((destroy t (f q)) ((destroy s (f p)) Ψ)) ((destroy t (f u)) ((destroy s (f r)) Ψ))) …
  have B := fbessel (Idx n l) (fun i => f (i.1,i.2)) (fun _ => hf _) fun c => by
    --> c : (_ : ℕ) × ℕ → ℝ
    --> ⊢ ∑ i ∈ Idx n l, ∑ j ∈ Idx n l, (c i * ∫ (y : Space), f (i.fst, i.snd) y * f (j.fst, j.snd) y) * c j ≤ ∑ i ∈ Idx n l, c i ^ 2
    have z {a} (h : a ∈ range n) (F : ℕ → ℝ) : ∑ m ∈ range 13, (if m ∈ ms (l a) then F m else 0)=∑ m ∈ ms (l a), F m := by
      rw [sum_ite_mem,inter_eq_right.2 (range_mono (by have := hl a (mem_range.1 h); unfold LN at this; /-> this : l a < 7  ⊢ 2 * l a + 1 ≤ 13 -/ omega))]
    refine le_trans (le_of_eq ?_) ((sum_le_sum (s := range 13) fun m _ => quad_le P fun a => if m ∈ ms (l a) then c ⟨a,m⟩ else 0).trans_eq ?_)
    --> ⊢ … = ∑ i ∈ range 13, quad n S fun a => if i ∈ ms (l a) then c ⟨a, i⟩ else 0
    · simp only [Idx,sum_sigma,quad]; rw [sum_comm (s := range 13)]; refine sum_congr rfl fun a ha => ?_
      --> a : ℕ;  ha : a ∈ range n
      --> ⊢ ∑ x ∈ ms (l a), ∑ x_1 ∈ range n, ∑ x_2 ∈ ms (l x_1), (c ⟨a, x⟩ * ∫ (y : Space), f (a, x) y * f (x_1, x_2) y) * c ⟨x_1, x_2⟩ = ∑ x ∈ range 13, ∑ x_1 ∈ range n, (if x ∈ ms (l a) then c ⟨a, x⟩ else 0) * S a x_1 * if x ∈ ms (l x_1) then c ⟨x_1, x⟩ else 0
      simp only [ite_mul,zero_mul,sum_ite_irrel,sum_const_zero,z ha]; refine sum_congr rfl fun m hm => sum_congr rfl fun b hb => ?_
      --> m : ℕ;  hm : m ∈ ms (l a);  b : ℕ;  hb : b ∈ range n
      --> ⊢ ∑ x ∈ ms (l b), (c ⟨a, m⟩ * ∫ (y : Space), f (a, m) y * f (b, x) y) * c ⟨b, x⟩ = c ⟨a, m⟩ * S a b * if m ∈ ms (l b) then c ⟨b, m⟩ else 0
      rw [sum_congr rfl fun o ho => by rw [ov a (mem_range.1 ha) b (mem_range.1 hb) m (mem_range.1 hm) o (mem_range.1 ho)]]; /-> ⊢ ∑ o ∈ ms (l b), c ⟨a, m⟩ * dl S (a, m) (b, o) * c ⟨b, o⟩ = … -/ simp [dl]
    --> ⊢ (∑ i ∈ range 13, quad n (fun i j => if i = j then 1 else 0) fun a => if i ∈ ms (l a) then c ⟨a, i⟩ else 0) = ∑ i ∈ Idx n l, c i ^ 2
    · simp only [Idx,sum_sigma,quad_diagonal]; rw [sum_comm]; refine sum_congr rfl fun a ha => ?_; rw [← z ha]; /-> a : ℕ;  ha : a ∈ range n  ⊢ ∑ x ∈ range 13, 1 * (if x ∈ ms (l a) then c ⟨a, x⟩ else 0) ^ 2 = ∑ m ∈ range 13, if m ∈ ms (l a) then c ⟨a, m⟩ ^ 2 else 0 -/ simp
  --> B : ∀ (s : ℕ) (u : Fock), ∑ i ∈ Idx n l, inner ℝ ((destroy s (f (i.fst, i.snd))) u) ((destroy s (f (i.fst, i.snd))) u) ≤ inner ℝ u ((number s fun x => 1) u)
  intro p
  --> p : N2  ⊢ (long)
  have ic (s f) (A B : Fock) : inner ℝ A (create s f B)=inner ℝ (destroy s f A) B := by rw [real_inner_comm,inner_create,real_inner_comm]
  have dc (s t p q A) := destroy_create s t A (hf p) (hf q)
  --> dc : ∀ (s t : ℕ) (p q : N2) (A : Fock), (destroy s (f p)) ((create t (f q)) A) = (if s = t then ∫ (y : Space), f p y * f q y else 0) • A - (create t (f q)) ((destroy s (f p)) A)
  --> ⊢ (long)
  have b (s t) := B t (create s (f p) Ψ)
  --> b : ∀ (s t : ℕ), ∑ i ∈ Idx n l, inner ℝ ((destroy t (f (i.fst, i.snd))) ((create s (f p)) Ψ)) ((destroy t (f (i.fst, i.snd))) ((create s (f p)) Ψ)) ≤ inner ℝ ((create s (f p)) Ψ) ((number t fun x => 1) ((create s (f p)) Ψ))
  --> ⊢ (long)
  have s2 (g : ℕ → ℝ) : ∑ s ∈ range 2, g s=g 0+g 1 := by simp [sum_range_succ]
  refine le_trans (le_of_eq ?_) ((add_le_add (add_le_add (b 0 0) (b 0 1)) (add_le_add (b 1 0) (b 1 1))).trans_eq ?_)
  · simp only [s2,← sum_add_distrib,Idx,sum_sigma]; refine sum_congr rfl fun b _ => sum_congr rfl fun k _ => ?_
    --> b : ℕ;  x✝¹ : b ∈ range n;  k : ℕ;  x✝ : k ∈ ms (l b)  ⊢ (long)
    simp only [dc,inner_sub_left,inner_sub_right,real_inner_smul_left,real_inner_smul_right,inner_create]
    simp only [ic,dc,inner_sub_left,inner_sub_right,real_inner_smul_left,real_inner_smul_right,inner_create,h1,if_true,zero_ne_one,one_ne_zero,if_false,destroy_destroy (f := f p) (g := f (b,k)),inner_neg_neg,real_inner_comm (destroy _ (f p) Ψ) (destroy _ (f (b,k)) Ψ)]; ring
  --> ⊢ inner ℝ ((create 0 (f p)) Ψ) ((number 0 fun x => 1) ((create 0 (f p)) Ψ)) + inner ℝ ((create 0 (f p)) Ψ) ((number 1 fun x => 1) ((create 0 (f p)) Ψ)) + (inner ℝ ((create 1 (f p)) Ψ) ((number 0 fun x => 1) ((create 1 (f p)) Ψ)) + inner ℝ ((create 1 (f p)) Ψ) ((number 1 fun x => 1) ((create 1 (f p)) Ψ))) = 16 * (2 * (fun p q => ∫ (y : Space), f p y * f q y) p p - … p p)
  · have cc (s) : inner ℝ (create s (f p) Ψ) (create s (f p) Ψ)=(∫ y, f p y*f p y)-inner ℝ (destroy s (f p) Ψ) (destroy s (f p) Ψ) := by
      rw [inner_create,dc,inner_sub_right,ic,real_inner_smul_right,h1,if_pos rfl,mul_one]
    simp only [s2,number_create _ _ _ (hf p) measurable_const fun _ => le_refl |(1:ℝ)|,nu,one_mul,if_true,zero_ne_one,one_ne_zero,if_false,add_zero,inner_add_right,map_smul,real_inner_smul_right,cc,spinCount]; norm_num; ring
end
def zH (h : ℕ → ℝ) : R5 := fun _ a b c d => if a=c then if b=d then h a else 0 else 0
lemma hole {n l S γ Γ s} (R : RDM S n l γ Γ s) (H : Hole n l γ Γ s) (hS : ∀ a c, l a≠l c → S a c=0) {h : ℕ → ℝ} (hp : ∀ a<n, 0≤h a) {W : R5} {C M}
    (Q : C+d2 n M (tr1 l γ) ≤ dt n (W-zH h) (red l Γ)) :
    (C+∑ a ∈ range n, h a*((2*l a+1)*(2*∑ b ∈ range n, S b a^2-32*S a a)-∑ b ∈ range n, cme (l a) (l b)*4))+d2 n (fun b a => M b a-2*h a*S b a+if b=a then 16*h a+∑ c ∈ range n, h c*(2*(2*l c+1)*S c c) else 0) (tr1 l γ) ≤ dt n W (red l Γ) := by
  have e : dt n (zH h) (red l Γ)=∑ a ∈ range n, h a*∑ b ∈ range n, ∑ L ∈ range KK, red l Γ L a b a b := by
    simp only [dt,s5,s4,zH,mul_sum]; rw [← sum_comm_cycle]; refine sum_congr rfl fun a ha => sum_congr rfl fun b hb => sum_congr rfl fun _ _ => ?_
    --> a : ℕ;  ha : a ∈ range n;  b : ℕ;  hb : b ∈ range n;  x✝ : x✝¹ ∈ range KK
    --> ⊢ ∑ c ∈ range n, ∑ d ∈ range n, (if a = c then if b = d then h a else 0 else 0) * red l Γ x✝¹ a b c d = h a * red l Γ x✝¹ a b a b
    simp only [ite_mul,zero_mul,sum_ite_irrel,sum_const_zero,sum_ite_eq,ha,hb,if_true]
  have c (a b) : |∑ L ∈ range KK, red l Γ L a b a b-∑ m ∈ ms (l a), ∑ k ∈ ms (l b), Γ (a,m) (b,k) (a,m) (b,k)| ≤ cme (l a) (l b)*4 := by
    simp only [red_pw]; rw [← sum_comm_cycle]; simp only [← sum_sub_distrib]; refine abs_ss fun m hm => abs_ss fun k hk => ?_
    --> m : ℕ;  hm : m ∈ ms (l a);  k : ℕ;  hk : k ∈ ms (l b)
    --> ⊢ |∑ z ∈ range KK, ∑ o ∈ ms (l a), ∑ p ∈ ms (l b), pw z (l a) (l b) (l a) (l b) m k o p * Γ (a, m) (b, k) (a, o) (b, p) - Γ (a, m) (b, k) (a, m) (b, k)| ≤ (∑ o ∈ range (2 * l a + 1), ∑ p ∈ range (2 * l b + 1), |∑ L ∈ range KK, pw L (l a) (l b) (l a) (l b) m k o p - if m = o then if k = p then 1 else 0 else 0|) * 4
    rw [← sum_comm_cycle,show Γ (a,m) (b,k) (a,m) (b,k)=∑ o ∈ ms (l a), ∑ p ∈ ms (l b), (if m=o then if k=p then 1 else 0 else 0)*Γ (a,m) (b,k) (a,o) (b,p) by simp only [ite_mul,zero_mul,sum_ite_irrel,sum_const_zero,sum_ite_eq,hm,hk,if_true,one_mul]]
    --> ⊢ |∑ x ∈ ms (l a), ∑ y ∈ ms (l b), ∑ z ∈ range KK, pw z (l a) (l b) (l a) (l b) m k x y * Γ (a, m) (b, k) (a, x) (b, y) - ∑ o ∈ ms (l a), ∑ p ∈ ms (l b), (if m = o then if k = p then 1 else 0 else 0) * Γ (a, m) (b, k) (a, o) (b, p)| ≤ …
    simp only [← sum_sub_distrib]; simp only [← sum_mul,← sub_mul]; refine abs_ss fun _ _ => abs_ss fun _ _ => ?_
    --> x✝² : x✝³ ∈ ms (l a);  x✝ : x✝¹ ∈ ms (l b)
    --> ⊢ |(∑ i ∈ range KK, pw i (l a) (l b) (l a) (l b) m k x✝³ x✝¹ - if m = x✝³ then if k = x✝¹ then 1 else 0 else 0) * Γ (a, m) (b, k) (a, x✝³) (b, x✝¹)| ≤ |∑ L ∈ range KK, pw L (l a) (l b) (l a) (l b) m k x✝³ x✝¹ - if m = x✝³ then if k = x✝¹ then 1 else 0 else 0| * 4
    rw [abs_mul]; /-> ⊢ |… - …| * |Γ (a, m) (b, k) (a, x✝³) (b, x✝¹)| ≤ … -/ exact mul_le_mul_of_nonneg_left (R.b2 ..) (abs_nonneg _)
  have k (a) (ha : a ∈ range n) : ((2*l a+1)*(2*∑ b ∈ range n, S b a^2-32*S a a)-∑ b ∈ range n, cme (l a) (l b)*4)+(16*tr1 l γ a a+2*(2*l a+1)*S a a*∑ b ∈ range n, tr1 l γ b b-2*∑ b ∈ range n, S b a*tr1 l γ b a) ≤ ∑ b ∈ range n, ∑ L ∈ range KK, red l Γ L a b a b := by
    have o {b m k} (hb : b ∈ range n) (hm : m ∈ ms (l a)) (hk : k ∈ ms (l b)) := R.ov b (mem_range.1 hb) a (mem_range.1 ha) k (mem_range.1 hk) m (mem_range.1 hm)
    --> o : ∀ {b m k : ℕ}, b ∈ range n → m ∈ ms (l a) → k ∈ ms (l b) → s (b, k) (a, m) = dl S (b, k) (a, m)
    have x := sum_le_sum (s := ms (l a)) fun m _ => H (a,m)
    --> x : ∑ i ∈ ms (l a), ∑ b ∈ range n, ∑ k ∈ ms (l b), (2 * s (b, k) (a, i) * (s (b, k) (a, i) - γ (b, k) (a, i)) + 2 * s (a, i) (a, i) * γ (b, k) (b, k) - Γ (a, i) (b, k) (a, i) (b, k)) ≤ ∑ i ∈ ms (l a), 16 * (2 * s (a, i) (a, i) - γ (a, i) (a, i))
    have y := sum_le_sum (s := range n) fun b _ => (abs_le.1 (c a b)).1
    --> y : ∑ i ∈ range n, -(cme (l a) (l i) * 4) ≤ ∑ i ∈ range n, (∑ L ∈ range KK, red l Γ L a i a i - ∑ m ∈ ms (l a), ∑ k ∈ ms (l i), Γ (a, m) (i, k) (a, m) (i, k))
    have e1 : ∑ m ∈ ms (l a), s (a,m) (a,m)=(2*l a+1)*S a a := by rw [sum_congr rfl fun m h => o ha h h]; /-> ⊢ ∑ m ∈ ms (l a), dl S (a, m) (a, m) = (2 * ↑(l a) + 1) * S a a -/ simp [dl]
    have e2 (b) (hb : b ∈ range n) : ∑ m ∈ ms (l a), ∑ k ∈ ms (l b), 2*s (b,k) (a,m)*(s (b,k) (a,m)-γ (b,k) (a,m))=2*((2*l a+1)*S b a^2-S b a*tr1 l γ b a) := by
      rw [sum_congr rfl fun m hm => sum_congr rfl fun k hk => by rw [o hb hm hk]]
      --> ⊢ ∑ m ∈ ms (l a), ∑ k ∈ ms (l b), 2 * dl S (b, k) (a, m) * (dl S (b, k) (a, m) - γ (b, k) (a, m)) = …
      by_cases e : l b=l a
      --> e : l b = l a
      · simp only [tr1,e,if_true,dl]; rw [sum_congr rfl fun m hm => sum_eq_single_of_mem m hm (by simp +contextual)]; simp [← mul_sum]; /-> ⊢ 2 * S b a * ((2 * ↑(l a) + 1) * S b a - ∑ x ∈ ms (l a), γ (b, x) (a, x)) = 2 * ((2 * ↑(l a) + 1) * S b a ^ 2 - S b a * ∑ x ∈ ms (l a), γ (b, x) (a, x)) -/ ring
      --> e : ¬l b = l a
      · simp [dl,hS b a e]
    have e3 (b) : tr1 l γ b b=∑ k ∈ ms (l b), γ (b,k) (b,k) := if_pos rfl
    rw [sum_comm] at x; simp only [sum_sub_distrib,sum_add_distrib] at x; rw [sum_congr rfl e2] at x
    --> x : ∑ x ∈ range n, 2 * ((2 * ↑(l a) + 1) * S x a ^ 2 - S x a * tr1 l γ x a) + ∑ x ∈ range n, ∑ x_1 ∈ ms (l a), ∑ x_2 ∈ ms (l x), 2 * s (a, x_1) (a, x_1) * γ (x, x_2) (x, x_2) - ∑ x ∈ range n, ∑ x_1 ∈ ms (l a), ∑ x_2 ∈ ms (l x), Γ (a, x_1) (x, x_2) (a, x_1) (x, x_2) ≤ …
    simp only [← mul_sum,← sum_mul,sum_sub_distrib,sum_neg_distrib,e1,← e3] at x y ⊢; linarith
  rw [dt_sub,e] at Q
  --> Q : C + d2 n M (tr1 l γ) ≤ dt n W (red l Γ) - ∑ a ∈ range n, h a * ∑ b ∈ range n, ∑ L ∈ range KK, red l Γ L a b a b
  refine le_trans (le_of_eq ?_) ((add_le_add Q (sum_le_sum fun a ha => mul_le_mul_of_nonneg_left (k a ha) (hp a (mem_range.1 ha)))).trans_eq (sub_add_cancel ..))
  --> ⊢ … = C + d2 n M (tr1 l γ) + ∑ i ∈ range n, h i * ((2 * ↑(l i) + 1) * (2 * ∑ b ∈ range n, S b i ^ 2 - 32 * S i i) - ∑ b ∈ range n, cme (l i) (l b) * 4 + (16 * tr1 l γ i i + 2 * (2 * ↑(l i) + 1) * S i i * ∑ b ∈ range n, tr1 l γ b b - 2 * ∑ b ∈ range n, S b i * tr1 l γ b i))
  have d (v : ℕ → ℝ) : d2 n (fun b a => M b a-2*h a*S b a+if b=a then v a else 0) (tr1 l γ)=d2 n M (tr1 l γ)-∑ a ∈ range n, h a*(2*∑ b ∈ range n, S b a*tr1 l γ b a)+∑ a ∈ range n, v a*tr1 l γ a a := by
    simp only [d2,add_mul,sub_mul,sum_add_distrib,sum_sub_distrib]; congr 1
    --> ⊢ ∑ x ∈ range n, ∑ x_1 ∈ range n, M x x_1 * tr1 l γ x x_1 - ∑ x ∈ range n, ∑ x_1 ∈ range n, 2 * h x_1 * S x x_1 * tr1 l γ x x_1 = ∑ b ∈ range n, ∑ d ∈ range n, M b d * tr1 l γ b d - …
    · congr 1; rw [sum_comm]; simp only [mul_sum]; sc; /-> x✝² : x✝³ ∈ range n;  x✝ : x✝¹ ∈ range n  ⊢ 2 * h x✝³ * S x✝¹ x✝³ * tr1 l γ x✝¹ x✝³ = h x✝³ * (2 * (S x✝¹ x✝³ * tr1 l γ x✝¹ x✝³)) -/ ring
    --> ⊢ ∑ x ∈ range n, ∑ x_1 ∈ range n, (if x = x_1 then v x_1 else 0) * tr1 l γ x x_1 = ∑ a ∈ range n, v a * tr1 l γ a a
    · exact sum_congr rfl fun a h => by simp only [ite_mul,zero_mul,sum_ite_eq,h,if_true]
  rw [d]; simp only [show ∀ x y z : ℝ, (16*x+y)*z=x*(16*z)+y*z from fun _ _ _ => by ring]
  --> ⊢ … + (d2 n M (tr1 l γ) - ∑ a ∈ range n, h a * (2 * ∑ b ∈ range n, S b a * tr1 l γ b a) + ∑ x ∈ range n, (h x * (16 * tr1 l γ x x) + (∑ c ∈ range n, …) * tr1 l γ x x)) = …
  simp only [mul_add (h _),mul_sub (h _),sum_add_distrib,sum_sub_distrib,← mul_sum]
-- [add_mul (16*_),mul_add (h _),mul_sub (h _),sum_add_distrib,sum_sub_distrib,mul_assoc (16:ℝ),mul_left_comm (h _) 16,← mul_sum]
  simp only [sum_mul,mul_assoc]; ring
end
end

-- Module Atm
def Atm.Facts : Prop :=
  (∀ «A» : ℕ, «A» < (3 : ℕ) → (∀ «k» : ℕ, «k» < (4 : ℕ) → ((0 : ℝ) < (Numerics.«rv» «A» «k»)))) ∧
  True
section
noncomputable section
open Finset Real QM Numerics
lemma int_cut {R : ℝ} (h : 0<R) (F : ℝ → ℝ) : ∫ r in Set.Ioi 0, (if r≤R then F r else 0)=∫ r in (0:ℝ)..R, F r := by
  rw [intervalIntegral.integral_of_le h.le, ← Set.Ioi_inter_Iic, ← setIntegral_indicator measurableSet_Iic]; /-> ⊢ (∫ (r : ℝ) in Set.Ioi 0, if r ≤ R then F r else 0) = ∫ (x : ℝ) in Set.Ioi 0, (Set.Iic R).indicator F x ∂volume -/ rfl
lemma mIcc {l m : ℕ} (h : m<2*l+1) : (m-l:ℤ) ∈ Icc (-l:ℤ) l := by simp; omega
lemma locb {f g : ℝ → ℝ} (hf : Measurable f) (b : ∃ C, ∀ r, |f r| ≤ C) (hg : Continuous g) : LocallyIntegrable fun r => g r*f r := by
  obtain ⟨C,h⟩ := b
  --> C : ℝ;  h : ∀ (r : ℝ), |f r| ≤ C
  refine (show Continuous fun r => g r*C by fun_prop).locallyIntegrable.mono (by fun_prop) (.of_forall fun r => ?_)
  --> r : ℝ  ⊢ ‖g r * f r‖ ≤ ‖g r * C‖
  simp only [norm_mul,norm_eq_abs]; /-> ⊢ |g r| * |f r| ≤ |g r| * |C| -/ exact mul_le_mul_of_nonneg_left ((h r).trans (le_abs_self _)) (abs_nonneg _)
namespace Bas
variable (B : Bas)
def fr (l a : ℕ) (r : ℝ) := r^l*B.rf a r
@[fun_prop] lemma fr_c (l a) : Continuous (B.fr l a) := by unfold fr rf; /-> ⊢ Continuous fun r => r ^ l * ∑ p ∈ range B.np, B.cf a p * rexp (-B.al p * r ^ 2) -/ fun_prop
def S (a c : ℕ) := if B.l a=B.l c then ∑ p ∈ range B.np, ∑ q ∈ range B.np, B.cf a p*B.cf c q*mom (2*B.l a+2) (B.al p+B.al q) B.R else 0
lemma S_eq {l a c} (ha : B.l a=l) (hc : B.l c=l) : B.S a c=∫ r in (0:ℝ)..B.R, r^2*(B.fr l a r*B.fr l c r) := by
  simp only [S,ha,hc,if_true,fr,rf,mul_mul_mul_comm (_^l),sum_mul_sum]; simp only [← sum_product',mul_sum]
  --> ⊢ ∑ x ∈ range B.np ×ˢ range B.np, B.cf a x.1 * B.cf c x.2 * mom (2 * l + 2) (B.al x.1 + B.al x.2) B.R = ∫ (r : ℝ) in 0..B.R, ∑ i ∈ range B.np ×ˢ range B.np, r ^ 2 * (r ^ l * r ^ l * (B.cf a i.1 * rexp (-B.al i.1 * r ^ 2) * (B.cf c i.2 * rexp (-B.al i.2 * r ^ 2))))
  rw [intervalIntegral.integral_finsetSum fun _ _ => by ii]; refine sum_congr rfl fun p hp => ?_
  --> p : ℕ × ℕ;  hp : p ∈ range B.np ×ˢ range B.np
  --> ⊢ B.cf a p.1 * B.cf c p.2 * mom (2 * l + 2) (B.al p.1 + B.al p.2) B.R = ∫ (x : ℝ) in 0..B.R, x ^ 2 * (x ^ l * x ^ l * (B.cf a p.1 * rexp (-B.al p.1 * x ^ 2) * (B.cf c p.2 * rexp (-B.al p.2 * x ^ 2))))
  simp only [mem_product,mem_range] at hp
  --> hp : p.1 < B.np ∧ p.2 < B.np
  rw [← mom_eq (add_pos (B.ha _ hp.1) (B.ha _ hp.2)),← intervalIntegral.integral_const_mul]; congr 1; ext r
  --> r : ℝ
  --> ⊢ B.cf a p.1 * B.cf c p.2 * (r ^ (2 * l + 2) * rexp (-(B.al p.1 + B.al p.2) * r ^ 2)) = r ^ 2 * (r ^ l * r ^ l * (B.cf a p.1 * rexp (-B.al p.1 * r ^ 2) * (B.cf c p.2 * rexp (-B.al p.2 * r ^ 2))))
  simp only [neg_add,add_mul,exp_add]; /-> ⊢ B.cf a p.1 * B.cf c p.2 * (r ^ (2 * l + 2) * (rexp (-B.al p.1 * r ^ 2) * rexp (-B.al p.2 * r ^ 2))) = … -/ ring
lemma J_eq (l a x) : ∫ r in (0:ℝ)..x, r^2*B.fr l a r=∑ p ∈ range B.np, B.cf a p*mom (l+2) (B.al p) x := by
  simp only [fr,rf,mul_sum]
  --> ⊢ ∫ (r : ℝ) in 0..x, ∑ i ∈ range B.np, r ^ 2 * (r ^ l * (B.cf a i * rexp (-B.al i * r ^ 2))) = …
  rw [intervalIntegral.integral_finsetSum fun _ _ => by ii]; refine sum_congr rfl fun p hp => ?_
  --> p : ℕ;  hp : p ∈ range B.np
  --> ⊢ ∫ (x : ℝ) in 0..x, x ^ 2 * (x ^ l * (B.cf a p * rexp (-B.al p * x ^ 2))) = B.cf a p * mom (l + 2) (B.al p) x
  rw [← mom_eq (B.ha _ (mem_range.1 hp)),← intervalIntegral.integral_const_mul]; congr 1; ext r; /-> r : ℝ  ⊢ r ^ 2 * (r ^ l * (B.cf a p * rexp (-B.al p * r ^ 2))) = B.cf a p * (r ^ (l + 2) * rexp (-B.al p * r ^ 2)) -/ ring
lemma f_eq {a m} (ha : a<B.n) (hm : m<2*B.l a+1) (x) : B.f (a,m) x=timesHarmonic (fun r => r^B.l a*if r≤B.R then B.rf a r else 0) (B.l a) (m-B.l a) (x-B.c) := by
  rw [timesHarmonic_pow_mul (mIcc hm)]; simp only [f,ha,hm,and_self,if_true,chi,ph,YY]; /-> ⊢ 1 * ((if ‖x - B.c‖ ≤ B.R then 1 else 0) * (solidHarmonic (B.l a) (↑m - ↑(B.l a)) (x - B.c) * B.rf a ‖x - B.c‖)) = (if ‖x - B.c‖ ≤ B.R then B.rf a ‖x - B.c‖ else 0) * solidHarmonic (B.l a) (↑m - ↑(B.l a)) (x - B.c) -/ split_ifs <;> ring
lemma ov : ∀ a<B.n, ∀ c<B.n, ∀ m<2*B.l a+1, ∀ o<2*B.l c+1, ∫ y, B.f (a,m) y*B.f (c,o) y=dl B.S (a,m) (c,o) := by
  intro a ha c hc m hm o ho
  --> a : ℕ;  ha : a < B.n;  c : ℕ;  hc : c < B.n;  m : ℕ;  hm : m < 2 * B.l a + 1;  o : ℕ
  --> ho : o < 2 * B.l c + 1
  have i : Integrable fun y => B.f (a,m) (y+B.c)*B.f (c,o) (y+B.c) := by fun_prop
  rw [← integral_add_right_eq_self _ B.c]; simp only [B.f_eq ha hm,B.f_eq hc ho,add_sub_cancel_right] at i ⊢
  --> i : Integrable (fun y => timesHarmonic (fun r => r ^ B.l a * if r ≤ B.R then B.rf a r else 0) (B.l a) (↑m - ↑(B.l a)) y * timesHarmonic (fun r => r ^ B.l c * if r ≤ B.R then B.rf c r else 0) (B.l c) (↑o - ↑(B.l c)) y) volume
  --> ⊢ ∫ (x : Space), timesHarmonic (fun r => r ^ B.l a * if r ≤ B.R then B.rf a r else 0) (B.l a) (↑m - ↑(B.l a)) x * timesHarmonic (fun r => r ^ B.l c * if r ≤ B.R then B.rf c r else 0) (B.l c) (↑o - ↑(B.l c)) x ∂volume = dl B.S (a, m) (c, o)
  rw [integral_timesHarmonic_mul_timesHarmonic (mIcc hm) (mIcc ho) i]
  --> ⊢ (if B.l a = B.l c ∧ ↑m - ↑(B.l a) = ↑o - ↑(B.l c) then ∫ (r : ℝ) in Set.Ioi 0, r ^ 2 * ((r ^ B.l a * if r ≤ B.R then B.rf a r else 0) * (r ^ B.l c * if r ≤ B.R then B.rf c r else 0)) else 0) = dl B.S (a, m) (c, o)
  by_cases e : B.l a=B.l c
  --> e : B.l a = B.l c
  · simp only [e,true_and,sub_left_inj,Nat.cast_inj,dl,B.S_eq e rfl,← int_cut B.hR,fr]; congr 2; ext r; /-> r : ℝ  ⊢ r ^ 2 * ((r ^ B.l c * if r ≤ B.R then B.rf a r else 0) * …) = if r ≤ B.R then r ^ 2 * (r ^ B.l c * B.rf a r * (r ^ B.l c * B.rf c r)) else 0 -/ split_ifs <;> ring
  --> e : ¬B.l a = B.l c
  · simp [e,dl,S]
lemma fb (h : ∀ a<B.n, B.S a a≤1) (p q) : |∫ y, B.f p y*B.f q y| ≤ 1 := by
  have k (p) : ∫ y, B.f p y^2 ≤ 1 := by
    by_cases e : p.1<B.n ∧ p.2<2*B.l p.1+1
    --> e : p.1 < B.n ∧ p.2 < 2 * B.l p.1 + 1
    · simp only [sq]; rw [B.ov _ e.1 _ e.1 _ e.2 _ e.2]; /-> ⊢ dl B.S (p.1, p.2) (p.1, p.2) ≤ 1 -/ simpa [dl] using h _ e.1
    --> e : ¬(p.1 < B.n ∧ p.2 < 2 * B.l p.1 + 1)
    · simp only [f,if_neg e]; /-> ⊢ ∫ (y : Space), (0 * (B.chi y * B.ph p (y - B.c))) ^ 2 ≤ 1 -/ simp
  rw [← sq_le_one_iff_abs_le_one]
  --> ⊢ (∫ (y : Space), B.f p y * B.f q y) ^ 2 ≤ 1
  exact (cauchy_schwarz (B.f_r p).memLp (B.f_r q).memLp).trans (mul_le_one₀ (k p) (by positivity) (k q))
lemma fu {a m} (ha : a<B.n) (hm : m<2*B.l a+1) {u} (hu : Test u) : ∫ y, B.f (a,m) y*u y=∫ r in (0:ℝ)..B.R, r^2*(B.fr (B.l a) a r*partialWave B.c (B.l a) (m-B.l a) u r) := by
  have i : Integrable fun y => B.f (a,m) y*u y := by fun_prop
  simp only [B.f_eq ha hm] at i ⊢
  --> i : Integrable (fun y => timesHarmonic (fun r => r ^ B.l a * if r ≤ B.R then B.rf a r else 0) (B.l a) (↑m - ↑(B.l a)) (y - B.c) * u y) volume
  --> ⊢ ∫ (y : Space), timesHarmonic (fun r => r ^ B.l a * if r ≤ B.R then B.rf a r else 0) (B.l a) (↑m - ↑(B.l a)) (y - B.c) * u y = …
  rw [integral_timesHarmonic_mul _ i,← int_cut B.hR]; congr 1; ext r; unfold fr; /-> r : ℝ  ⊢ r ^ 2 * ((r ^ B.l a * if r ≤ B.R then B.rf a r else 0) * …) = if r ≤ B.R then r ^ 2 * (r ^ B.l a * B.rf a r * partialWave B.c (B.l a) (↑m - ↑(B.l a)) u r) else 0 -/ split_ifs <;> ring
def One (m : Mesh) (M : ℕ → ℕ → ℝ) := ∀ u, Test u → 0≤FA (fun x => m.w ‖x-B.c‖) (fun x => m.v ‖x-B.c‖) u+d2 B.n M (tr1 B.l fun p q => (∫ y, B.f p y*u y)*∫ y, B.f q y*u y)
lemma one (m : Mesh) (hR : m.g m.K=B.R) (M : ℕ → ℕ → ℝ) (L : ℕ) (off cnt : ℕ → ℕ) (o0 : off 0=0) (oL : off L=B.n) (cL : cnt L=0) (ho : ∀ l<L, off (l+1)=off l+cnt l ∧ ∀ i<cnt l, off l+i<B.n ∧ B.l (off l+i)=l)
    (H : ∀ l≤L, RadOK m.Z B.R (m.st m.th) (m.st m.U) l (cnt l) (fun i => B.fr l (off l+i)) fun i j => M (off l+i) (off l+j)) : B.One m M := by
  intro u hu
  --> u : Space → ℝ;  hu : Test u
  --> ⊢ 0 ≤ FA (fun x => m.w ‖x - B.c‖) (fun x => m.v ‖x - B.c‖) u + d2 B.n M (tr1 B.l fun p q => (∫ (y : Space), B.f p y * u y) * ∫ (y : Space), B.f q y * u y)
  have re (l R) : radialEnergy m.w m.v l R=∫ r in (0:ℝ)..B.R, rden m.Z l (m.st m.th r) (m.st m.U r) R r := by
    rw [← int_cut B.hR]; refine setIntegral_congr_fun measurableSet_Ioi fun r (h : 0<r) => ?_
    --> r : ℝ;  h : 0 < r
    --> ⊢ m.w r * ((r ^ 2 * deriv R r ^ 2 + ↑l * (↑l + 1) * R r ^ 2) / 2) + r ^ 2 * m.v r * R r ^ 2 = if r ≤ B.R then … else 0
    simp only [Mesh.w,Mesh.v,Mesh.cut,Mesh.st,m.lt_iff h m.hK,hR,rden]; split_ifs; field_simp; /-> h✝ : ¬r ≤ B.R  ⊢ 0 * ((r ^ 2 * deriv R r ^ 2 + ↑l * (↑l + 1) * R r ^ 2) / 2) + r ^ 2 * (0 - 0 / r) * R r ^ 2 = 0 -/ simp
  have := sum_radialEnergy_le (w := m.w) (v := m.v) B.c L hu (fun r _ => by unfold Mesh.w Mesh.cut Mesh.st; dsimp only; split_ifs with h; /-> r : ℝ;  x✝ : r > 0;  h : idx m.g m.M r < m.K  ⊢ 0 ≤ m.th (idx m.g m.M r) -/ exacts [m.hth _ h,le_rfl])
    (by simpa using! locb (m.st_m (fun i => if i< m.K then m.th i else 0)) (m.st_b _) (continuous_const (y := 1)))
    (by
      --> ⊢ LocallyIntegrable (fun r => r ^ 2 * m.v r) volume
      refine ((locb (m.st_m fun i => if i< m.K then m.U i else 0) (m.st_b _) (continuous_pow 2)).sub (locb (m.st_m fun i => if i< m.K then m.Z else 0) (m.st_b _) continuous_id)).congr (.of_forall fun r => ?_)
      --> r : ℝ
      --> ⊢ ((fun r => r ^ 2 * m.st (fun i => if i < m.K then m.U i else 0) r) - fun r => id r * m.st (fun i => if i < m.K then m.Z else 0) r) r = (fun r => r ^ 2 * m.v r) r
      simp only [Mesh.v,Mesh.cut,Pi.sub_apply,id]; by_cases h : r=0; simp [h]; /-> h : ¬r = 0  ⊢ … - r * … = r ^ 2 * (m.st (fun i => if i < m.K then m.U i else 0) r - m.st (fun i => if i < m.K then m.Z else 0) r / r) -/ field_simp)
    (m.st_m fun i => if i< m.K then m.th i else 0) ((m.st_m fun i => if i< m.K then m.U i else 0).sub ((m.st_m fun i => if i< m.K then m.Z else 0).div measurable_id)) (fun R h => by simpa [re,cL,quad] using H L le_rfl R h)
  --> this : ∑ l ∈ range L, ∑ m_1 ∈ Icc (-↑l) ↑l, radialEnergy m.w m.v l (partialWave B.c l m_1 u) ≤ ∫ (x : Space), m.w ‖x - B.c‖ * (gradSq u x / 2) + m.v ‖x - B.c‖ * u x ^ 2
  refine le_trans ?_ (add_le_add this le_rfl)
  --> ⊢ 0 ≤ ∑ l ∈ range L, ∑ m_1 ∈ Icc (-↑l) ↑l, radialEnergy m.w m.v l (partialWave B.c l m_1 u) + …
  have sp (F : ℕ → ℝ) : ∑ a ∈ range B.n, F a=∑ l ∈ range L, ∑ i ∈ range (cnt l), F (off l+i) := by
    have : ∀ k≤L, ∑ a ∈ range (off k), F a=∑ l ∈ range k, ∑ i ∈ range (cnt l), F (off l+i) := by
      intro k; induction k with
      --> ⊢ 0 ≤ L → ∑ a ∈ range (off 0), F a = ∑ l ∈ range 0, ∑ i ∈ range (cnt l), F (off l + i)
      | zero => simp [o0]
      --> k : ℕ;  ih : k ≤ L → ∑ a ∈ range (off k), F a = ∑ l ∈ range k, ∑ i ∈ range (cnt l), F (off l + i)
      --> ⊢ k + 1 ≤ L → ∑ a ∈ range (off (k + 1)), F a = ∑ l ∈ range (k + 1), ∑ i ∈ range (cnt l), F (off l + i)
      | succ k ih => intro h; /-> h : k + 1 ≤ L -/ rw [(ho k h).1,sum_range_add,ih (by omega),sum_range_succ]
    rw [← oL,this L le_rfl]
  simp only [d2,sp]; rw [← sum_add_distrib]; refine sum_nonneg fun l hl => ?_
  --> l : ℕ;  hl : l ∈ range L
  --> ⊢ 0 ≤ … + ∑ i ∈ range (cnt l), ∑ l_1 ∈ range L, ∑ i_1 ∈ range (cnt l_1), M (off l + i) (off l_1 + i_1) * tr1 B.l (fun p q => …) (off l + i) (off l_1 + i_1)
  have q {l i} (hl : l ∈ range L) (hi : i ∈ range (cnt l)) := (ho l (mem_range.1 hl)).2 i (mem_range.1 hi)
  --> q : ∀ {l i : ℕ}, l ∈ range L → i ∈ range (cnt l) → off l + i < B.n ∧ B.l (off l + i) = l
  refine (sum_nonneg (s := ms l) fun k _ => H l (mem_range.1 hl).le _ (test_partialWave hu B.c l (k-l))).trans_eq ?_
  --> ⊢ ∑ i ∈ ms l, ((∫ (r : ℝ) in 0..B.R, rden m.Z l (m.st m.th r) (m.st m.U r) (partialWave B.c l (↑i - ↑l) u) r) + quad (cnt l) (fun i j => M (off l + i) (off l + j)) fun a => ∫ (r : ℝ) in 0..B.R, r ^ 2 * ((fun i => B.fr l (off l + i)) a r * partialWave B.c l (↑i - ↑l) u r)) = …
  rw [sum_add_distrib]; congr 1
  --> ⊢ ∑ x ∈ ms l, ∫ (r : ℝ) in 0..B.R, rden m.Z l (m.st m.th r) (m.st m.U r) (partialWave B.c l (↑x - ↑l) u) r = …
  · simp only [re]; /-> ⊢ … = ∑ x ∈ Icc (-↑l) ↑l, ∫ (r : ℝ) in 0..B.R, rden m.Z l (m.st m.th r) (m.st m.U r) (partialWave B.c l x u) r -/ exact sum_nbij' (fun k => k-l) (fun k => (k+l).toNat) (by simp; omega) (by simp; omega) (by simp) (by simp; omega) fun _ _ => rfl
  --> ⊢ (∑ x ∈ ms l, quad (cnt l) … fun a => ∫ (r : ℝ) in 0..B.R, r ^ 2 * ((fun i => B.fr l (off l + i)) a r * partialWave B.c l (↑x - ↑l) u r)) = …
  unfold quad; rw [← sum_comm_cycle]; refine sum_congr rfl fun i hi => ?_
  --> i : ℕ;  hi : i ∈ range (cnt l)
  --> ⊢ ∑ y ∈ range (cnt l), ∑ z ∈ ms l, (fun a => ∫ (r : ℝ) in 0..B.R, r ^ 2 * ((fun i => B.fr l (off l + i)) a r * partialWave B.c l (↑z - ↑l) u r)) i * … i y * (fun a => ∫ (r : ℝ) in 0..B.R, r ^ 2 * ((fun i => B.fr l (off l + i)) a r * partialWave B.c l (↑z - ↑l) u r)) y = …
  rw [sum_eq_single_of_mem l hl fun k hk ne => sum_eq_zero fun j hj => by simp [tr1,q hl hi,q hk hj,ne.symm]]
  --> ⊢ … = ∑ x ∈ range (cnt l), M (off l + i) (off l + x) * tr1 B.l … (off l + i) (off l + x)
  refine sum_congr rfl fun j hj => ?_
  --> j : ℕ;  hj : j ∈ range (cnt l)
  --> ⊢ ∑ z ∈ ms l, … * … i j * … j = M (off l + i) (off l + j) * tr1 B.l … (off l + i) (off l + j)
  simp only [tr1,q hl hi,q hl hj,if_true,mul_sum]; refine sum_congr rfl fun k hk => ?_
  --> k : ℕ;  hk : k ∈ ms l
  --> ⊢ (∫ (r : ℝ) in 0..B.R, r ^ 2 * (B.fr l (off l + i) r * partialWave B.c l (↑k - ↑l) u r)) * M (off l + i) (off l + j) * ∫ (r : ℝ) in 0..B.R, r ^ 2 * (B.fr l (off l + j) r * partialWave B.c l (↑k - ↑l) u r) = M (off l + i) (off l + j) * ((∫ (y : Space), B.f (off l + i, k) y * u y) * ∫ (y : Space), B.f (off l + j, k) y * u y)
  rw [B.fu (q hl hi).1 (by rwa [(q hl hi).2,← mem_range]) hu,B.fu (q hl hj).1 (by rwa [(q hl hj).2,← mem_range]) hu,(q hl hi).2,(q hl hj).2]; /-> ⊢ … = M (off l + i) (off l + j) * ((∫ (r : ℝ) in 0..B.R, r ^ 2 * (B.fr l (off l + i) r * partialWave B.c l (↑k - ↑l) u r)) * ∫ (r : ℝ) in 0..B.R, r ^ 2 * (B.fr l (off l + j) r * partialWave B.c l (↑k - ↑l) u r)) -/ ring
def Res (m : Mesh) (κ C : ℝ) := ∀ ψ : Config 15 → ℝ, Test ψ → Pauli 8 ψ → ∫ x, ψ x^2=1 → C ≤ ∑ i, FN (fun x => m.w ‖x-B.c‖) (fun x => m.v ‖x-B.c‖) ψ i+κ*∑ i, ∑ j ∈ Iio i, ∫ x, B.ww (x i) (x j)*ψ x^2
lemma dred_sum {ι} (s : Finset ι) (n l W) (T : ι → T4) : dt n W (red l fun p q r u => ∑ i ∈ s, T i p q r u)=∑ i ∈ s, dt n W (red l (T i)) := by
  classical
  induction s using Finset.induction_on with
  --> ⊢ dt n W (red l fun p q r u => ∑ i ∈ ∅, T i p q r u) = ∑ i ∈ ∅, dt n W (red l (T i))
  | empty => simp [dt,s5,s4,red,cp]
  --> a : ι;  h : a ∉ s
  --> ih : dt n W (red l fun p q r u => ∑ i ∈ s, T i p q r u) = ∑ i ∈ s, dt n W (red l (T i))
  --> ⊢ dt n W (red l fun p q r u => ∑ i ∈ insert a s, T i p q r u) = ∑ i ∈ insert a s, dt n W (red l (T i))
  | insert a s h ih => simp only [sum_insert h]; rw [← ih,← dt_add',← red_add]; /-> ⊢ dt n W (red l fun p q r u => T a p q r u + ∑ i ∈ s, T i p q r u) = dt n W (red l (T a + fun p q r u => ∑ i ∈ s, T i p q r u)) -/ rfl
lemma lcm' {E F} [NormedAddCommGroup E] [NormedSpace ℝ E] [NormedAddCommGroup F] [NormedSpace ℝ F] [FiniteDimensional ℝ E] [MeasureSpace E] [BorelSpace E] [(volume : Measure E).IsAddHaarMeasure] [MeasureSpace F] [BorelSpace F] [FiniteDimensional ℝ F] [(volume : Measure F).IsAddHaarMeasure] {s : Slice E F} {ψ q Q} (c : ℝ) (h : s.Lifts ψ q Q) : s.Lifts ψ (fun u => c*q u) (c*Q) := h.const_mul c
lemma res {m M κ W C} (h1 : B.One m M) (h2 : B.Low κ W) (hS : ∀ a<B.n, B.S a a≤1) (P : psd B.n fun a c => (if a=c then 1 else 0)-B.S a c) (h : ∀ γ Γ s, RDM B.S B.n B.l γ Γ s → Hole B.n B.l γ Γ s → C+d2 B.n M (tr1 B.l γ) ≤ dt B.n W (red B.l Γ)) : B.Res m κ C := by
  intro ψ hψ hP hn; have hr := hψ.rapid
  --> ψ : Config 15 → ℝ;  hψ : Test ψ;  hP : Pauli 8 ψ;  hn : ∫ (x : Config 15), ψ x ^ 2 = 1;  hr : Rapid ψ
  --> ⊢ C ≤ ∑ i, FN (fun x => m.w ‖x - B.c‖) (fun x => m.v ‖x - B.c‖) ψ i + κ * ∑ i, ∑ j < i, ∫ (x : Config 15), B.ww (x i) (x j) * ψ x ^ 2
  have := h _ _ _ (rdm_fock (Fock.embed 8 ψ) (by rw [Fock.inner_embed hP hr hr]; simpa only [sq] using hn) B.f B.f_r (B.fb hS) B.ov) (hole_fock hr (by rw [Fock.inner_embed hP hr hr]; simpa only [sq] using hn) B.f B.f_r B.hl P B.ov)
  --> this : C + d2 B.n M (tr1 B.l fun p q => ∑ s ∈ range 2, inner ℝ ((Fock.destroy s (B.f p)) (Fock.embed 8 ψ)) ((Fock.destroy s (B.f q)) (Fock.embed 8 ψ))) ≤ dt B.n W (red B.l fun p q r u => ∑ s ∈ range 2, ∑ t ∈ range 2, inner ℝ ((Fock.destroy t (B.f q)) ((Fock.destroy s (B.f p)) (Fock.embed 8 ψ))) ((Fock.destroy t (B.f u)) ((Fock.destroy s (B.f r)) (Fock.embed 8 ψ))))
  simp only [Fock.inner_destroy₁ _ hP hr (B.f_r _) (B.f_r _),Fock.inner_destroy₂ _ _ hP hr (B.f_r _) (B.f_r _) (B.f_r _) (B.f_r _),spinRdm₁,spinRdm₂,← sum_by_spin,dred_sum] at this
  --> this : C + d2 B.n M (tr1 B.l fun p q => ∑ i, rdm₁ ψ i (B.f p) (B.f q)) ≤ ∑ x ∈ range 2, ∑ x_1 ∈ range 2, ∑ x with spin 8 x = x, ∑ i with spin 8 i = x_1 ∧ i ≠ x, dt B.n W (red B.l fun p q r u => rdm₂ ψ x i (fun y => B.f p (y 0) * B.f q (y 1)) fun y => B.f r (y 0) * B.f u (y 1))
  rw [← sum_pairs_by_spin] at this
  --> this : … ≤ ∑ i, ∑ j < i, (dt B.n W (red B.l fun p q r u => rdm₂ ψ i j … fun y => B.f r (y 0) * B.f u (y 1)) + dt B.n W (red B.l fun p q r u => rdm₂ ψ j i (fun y => B.f p (y 0) * B.f q (y 1)) fun y => B.f r (y 0) * B.f u (y 1)))
  have a (i : Fin 15) : 0≤FN (fun x => m.w ‖x-B.c‖) (fun x => m.v ‖x-B.c‖) ψ i+d2 B.n M (tr1 B.l fun p q => rdm₁ ψ i (B.f p) (B.f q)) := by
    refine Slice.Lifts.le (s := .one i) (ψ := ψ) .zero ((lifts_FA hψ i (m.w_s B.c).weight (m.v_w B.c)).add (?_ : Slice.Lifts _ _ (fun u => d2 B.n M (tr1 B.l fun p q => (∫ y, B.f p y*u y)*∫ y, B.f q y*u y)) _)) fun x => h1 _ (Slice.test _ hψ x)
    --> ⊢ (Slice.one i).Lifts ψ (fun u => d2 B.n M (tr1 B.l fun p q => (∫ (y : Space), B.f p y * u y) * ∫ (y : Space), B.f q y * u y)) (d2 B.n M …)
    refine .sum _ fun a _ => .sum _ fun b _ => lcm' _ ?_
    --> a : ℕ;  x✝¹ : a ∈ range B.n;  b : ℕ;  x✝ : b ∈ range B.n
    --> ⊢ (Slice.one i).Lifts ψ (fun u => tr1 B.l (fun p q => …) a b) (tr1 B.l (fun p q => rdm₁ ψ i (B.f p) (B.f q)) a b)
    unfold tr1; split_ifs
    --> h✝ : B.l a = B.l b
    --> ⊢ (Slice.one i).Lifts ψ (fun u => ∑ m ∈ ms (B.l a), … (a, m) (b, m)) (∑ m ∈ ms (B.l a), … (a, m) (b, m))
    · exact .sum _ fun k _ => by simpa using (Slice.one i).lifts_overlaps hr (B.f_r _).weight (B.f_r _).weight
    --> h✝ : ¬B.l a = B.l b  ⊢ (Slice.one i).Lifts ψ (fun u => 0) 0
    · exact .zero
  have b (i j : Fin 15) (ne : i≠j) : 2*dt B.n W (red B.l fun p q r s => rdm₂ ψ i j (fun y => B.f p (y 0)*B.f q (y 1)) fun y => B.f r (y 0)*B.f s (y 1)) ≤ κ*∫ x, B.ww (x i) (x j)*ψ x^2 := by
    let s := Slice.several ![i,j] (Slice.injective_pair ne)
    refine Slice.Lifts.le (s := s) (ψ := ψ) (q := fun u => 2*dt B.n W (red B.l fun p q r s => (∫ y, B.f p (y 0)*B.f q (y 1)*u y)*∫ y, B.f r (y 0)*B.f s (y 1)*u y)) ?_ ((s.lifts_mean hr (B.ww_w 0 1)).const_mul κ) fun x => h2 _ (s.test hψ x)
    --> ⊢ s.Lifts ψ (fun u => 2 * dt B.n W (red B.l fun p q r s => (∫ (y : Config (Nat.succ 0).succ), B.f p (y 0) * B.f q (y 1) * u y) * ∫ (y : Config (Nat.succ 0).succ), B.f r (y 0) * B.f s (y 1) * u y)) (2 * …)
    simp only [← Slice.pair_rdm (Slice.injective_pair ne)]
    --> ⊢ s.Lifts ψ … (2 * dt B.n W (red B.l fun p q r s => (Slice.several ![i, j] ⋯).rdm ψ … fun y => B.f r (y 0) * B.f s (y 1)))
    unfold dt s5 s4 red cp
    iterate 15 (first | with_reducible refine Slice.Lifts.sum _ fun _ _ => ?_ | with_reducible refine lcm' _ ?_ | skip)
    --> x✝¹⁹ : ℕ;  x✝¹⁸ : x✝¹⁹ ∈ range KK;  x✝¹⁷ : ℕ;  x✝¹⁶ : x✝¹⁷ ∈ range B.n;  x✝¹⁵ : ℕ
    --> x✝¹⁴ : x✝¹⁵ ∈ range B.n;  x✝¹³ : ℕ;  x✝¹² : x✝¹³ ∈ range B.n;  x✝¹¹ : ℕ;  x✝¹⁰ : x✝¹¹ ∈ range B.n
    --> x✝⁹ : ℕ;  x✝⁸ : x✝⁹ ∈ ms x✝¹⁹;  x✝⁷ : ℕ;  x✝⁶ : x✝⁷ ∈ ms (B.l x✝¹⁷);  x✝⁵ : ℕ
    --> x✝⁴ : x✝⁵ ∈ ms (B.l x✝¹⁵);  x✝³ : ℕ;  x✝² : x✝³ ∈ ms (B.l x✝¹³);  x✝¹ : ℕ;  x✝ : x✝¹ ∈ ms (B.l x✝¹¹)
    --> ⊢ s.Lifts ψ (fun u => (fun o p => (fun p q r s => …) (x✝¹⁷, x✝⁷) (x✝¹⁵, x✝⁵) (x✝¹³, o) (x✝¹¹, p)) x✝³ x✝¹) ((fun o p => (fun p q r s => …) (x✝¹⁷, x✝⁷) (x✝¹⁵, x✝⁵) (x✝¹³, o) (x✝¹¹, p)) x✝³ x✝¹)
    exact s.lifts_overlaps hr (by fun_prop) (by fun_prop)
-- _ fun _ _ => .sum _ fun _ _ => .sum _ fun _ _ => .sum _ fun _ _ => lcm' _ <| .sum _ fun _ _ => .sum _ fun _ _ => .sum _ fun _ _ => lcm' _ <| .sum _ fun _ _ => .sum _ fun _ _ => lcm' _ <| s.lifts_overlaps hr (by fun_prop) (by fun_prop)
  have e (γ : Fin 15 → N2 → N2 → ℝ) : d2 B.n M (tr1 B.l fun p q => ∑ i, γ i p q)=∑ i, d2 B.n M (tr1 B.l (γ i)) := by
    unfold d2 tr1; rw [← sum_comm_cycle]; refine sum_congr rfl fun _ _ => sum_congr rfl fun _ _ => ?_
    --> x✝³ : ℕ;  x✝² : x✝³ ∈ range B.n;  x✝¹ : ℕ;  x✝ : x✝¹ ∈ range B.n
    --> ⊢ (M x✝³ x✝¹ * if B.l x✝³ = B.l x✝¹ then ∑ m ∈ ms (B.l x✝³), (fun p q => ∑ i, γ i p q) (x✝³, m) (x✝¹, m) else 0) = ∑ z, M x✝³ x✝¹ * if B.l x✝³ = B.l x✝¹ then ∑ m ∈ ms (B.l x✝³), γ z (x✝³, m) (x✝¹, m) else 0
    split_ifs; rw [sum_comm,mul_sum]; /-> h✝ : ¬B.l x✝³ = B.l x✝¹  ⊢ M x✝³ x✝¹ * 0 = ∑ x, M x✝³ x✝¹ * 0 -/ simp
  have a := sum_nonneg (s := univ) fun i _ => a i
  --> a : 0 ≤ ∑ i, (… + …)
  rw [sum_add_distrib] at a; rw [e] at this
  --> this : C + ∑ i, d2 B.n M (tr1 B.l fun p q => rdm₁ ψ i (B.f p) (B.f q)) ≤ …
  --> a : 0 ≤ ∑ x, FN (fun x => m.w ‖x - B.c‖) (fun x => m.v ‖x - B.c‖) ψ x + ∑ x, d2 B.n M (tr1 B.l fun p q => rdm₁ ψ x (B.f p) (B.f q))
  have := this.trans (show _ ≤ κ*∑ i, ∑ j ∈ Iio i, ∫ x, B.ww (x i) (x j)*ψ x^2 by
    simp only [mul_sum]; refine sum_le_sum fun i _ => sum_le_sum fun j hj => ?_
    --> i : Fin 15;  x✝ : i ∈ univ;  j : Fin 15;  hj : j ∈ Iio i
    --> ⊢ dt B.n W (red B.l fun p q r u => rdm₂ ψ i j (fun y => B.f p (y 0) * B.f q (y 1)) fun y => B.f r (y 0) * B.f u (y 1)) + dt B.n W (red B.l fun p q r u => rdm₂ ψ j i (fun y => B.f p (y 0) * B.f q (y 1)) fun y => B.f r (y 0) * B.f u (y 1)) ≤ κ * ∫ (x : Config 15), B.ww (x i) (x j) * ψ x ^ 2
    have b1 := b i j (mem_Iio.1 hj).ne'; have b2 := b j i (mem_Iio.1 hj).ne
    --> b1 : 2 * dt B.n W (red B.l fun p q r s => rdm₂ ψ i j (fun y => B.f p (y 0) * B.f q (y 1)) fun y => B.f r (y 0) * B.f s (y 1)) ≤ κ * ∫ (x : Config 15), B.ww (x i) (x j) * ψ x ^ 2
    --> b2 : 2 * dt B.n W (red B.l fun p q r s => rdm₂ ψ j i (fun y => B.f p (y 0) * B.f q (y 1)) fun y => B.f r (y 0) * B.f s (y 1)) ≤ κ * ∫ (x : Config 15), B.ww (x j) (x i) * ψ x ^ 2
    simp only [show ∀ x : Config 15, B.ww (x j) (x i)=B.ww (x i) (x j) from fun x => by simp only [ww,norm_sub_rev (x j),mul_comm (B.chi (x j))]] at b2
    --> b2 : … ≤ κ * ∫ (x : Config 15), B.ww (x i) (x j) * ψ x ^ 2
    linarith)
  --> this : … ≤ κ * ∑ i, ∑ j < i, ∫ (x : Config 15), B.ww (x i) (x j) * ψ x ^ 2
  linarith
end Bas
def cen (A : ℕ) : Space := !₂[0,0,Zp A]
lemma Ze_pos (A) : 0≤Ze A := by unfold Ze; /-> ⊢ 0 ≤ ↑(if A = 0 then 11 else if A = 1 then 3 else 1) -/ split_ifs <;> norm_num
end
end

-- Module At0
def At0.Facts : Prop :=
  ((∀ «a» : ℕ, «a» < (Numerics.«n_0») → ((Numerics.«sh_0» «a») < Numerics.«LN»)) ∧ ((∀ «p» : ℕ, «p» < (Numerics.«np_0») → ((0 : ℝ) < (Numerics.«al_0» «p»))) ∧ ((0 : ℝ) < (Numerics.«g_0» (Numerics.«K_0»))))) ∧
  (((Numerics.«K_0») ≤ (Numerics.«M_0»)) ∧ (((Numerics.«g_0» (0 : … (the rest restates the numerics in Lean)
section
noncomputable section
open Finset Real QM Numerics
def bas_0 (F : At0.Facts) : Bas := ⟨n_0,sh_0,np_0,al_0,cf_0,g_0 K_0,cen 0,F.1.1,F.1.2.1,F.1.2.2⟩
def mesh_0 (F : At0.Facts) : Mesh := ⟨M_0,K_0,Ze 0,g_0,th_0,U_0,gc_0,F.2.1.1,F.2.1.2.1,F.2.1.2.2.1,F.2.1.2.2.2.1,F.2.1.2.2.2.2⟩
lemma res_0 (O : Om.Facts) (A : Ang.Facts) (F : At0.Facts) : (bas_0 F).Res (mesh_0 F) 1 C_0 := by
  have ⟨_,_,he,ho,hS,hl,hP,_,h0,h1,h2,h3,h4,h5,h6,h7,_⟩ := F
  have up : (bas_0 F).Up R_0 := (bas_0 F).up O A ((bas_0 F).radIs O nq_0 ex_0 pix_0 cc_0 he.1 he.2 fun _ _ _ => rfl) r_0 e_0 (fun u hu v hv j h => by
    have h1 := hl _ (Bas.dm hu).2; have h2 := hl _ (Bas.dm hv).2
    simp only [bas_0] at h h1 h2 ⊢
    simp only [r_0,if_neg h,r0_0,H1_0]
    generalize sh_0 (u/n_0)+sh_0 (v/n_0)=m at *
    generalize hn : sh_0 (u%n_0)+sh_0 (v%n_0)=n at *
    have ⟨a,b,c⟩ : j%2=m%2 ∧ n%2=m%2 ∧ j≤n := by by_contra k; exact h (if_neg k)
    simp only [Kp_0,show 2*(n/2)+m%2=n by omega,show 2*(j/2)+m%2=j by omega,show j/2≤n/2 by omega,b,show n<2*7-1 by omega,and_self,if_true,mul_sum]
    rw [sum_comm]; sc; simp only [PB_0,PA_0,rk]; rw [show m+j=2*((m+1)/2+j/2) by omega]
    generalize (m+1)/2+j/2=k; generalize √(ex_0 _+ot _)=x; generalize √_=y; ring) fun _ _ => rfl
  have low := (bas_0 F).low O up X_0 (κ := 1) (by norm_num) w_0 fun L a b => by
    simp only [w_0,bas_0]; congr 1
    by_cases h : cu_0 L a=2; simp [X_0,h]
    by_cases k : cu_0 L b=2; simp [X_0,k]
    simp only [h,k,or_self,if_false,X_0,RX_0]; refine sum_congr rfl fun i _ => ?_
    by_cases e : cu_0 L i=cu_0 L a <;> simp [e,h,mul_sum,mul_assoc]
  refine (bas_0 F).res (M := Mg_0) ((bas_0 F).one _ rfl _ 7 off_0 cnt_0 ho.1 ho.2.1 ho.2.2.1 ho.2.2.2 fun l h => ?_) low hS.1 hS.2.1 fun γ Γ s R H => ?_
  swap
  · refine hole (n := n_0) (l := sh_0) (S := S_0) (M := Mh_0) R H (fun _ _ h => if_neg h) hS.2.2 ?_
    exact dqg (n := n_0) (l := sh_0) (S := S_0) A F.1.1 R (fun _ _ h => if_neg h) (Q := Z_0 0) (G0 := Z_0 1) (T := Z_0 2) (G := G_0) (Z := Z2_0) (b := bb_0) c0_0 (pos5 cl_0 (rk_0 0) (fF_0 0)) (pos5 cl_0 (rk_0 1) (fF_0 1)) (pos5 cl_0 (rk_0 2) (fF_0 2)) rfl (by funext L a b c d; simp only [Z2_0,zmul]; rfl) hP
  interval_cases l
  · obtain ⟨a1,a2,a3,a4,a5,a6,a7,a8,a9,b1,b2,b3,b4⟩ := h0
    exact radcert (k := k_0_0) (N := N_0_0) (S := fun p q => S_0 (off_0 0+p) (off_0 0+q)) (X := X_0_0) (C := C_0_0) (F := F_0_0) (t := t_0_0) (J := fun i j => J_0_0 j i) (x := x_0_0) (a := a_0_0) (b := b_0_0) (s := s_0_0) (pt := pt_0_0) (th := fun j => th_0 (ci_0_0 j)) (u := fun j => U_0 (ci_0_0 j))
      (Ze_pos 0) (fun _ => Bas.fr_c ..) a1 a2 a3 a4 a5 a6 ((mesh_0 F).cell a7 (mesh_0 F).g0.le a8) (fun j h => (mesh_0 F).cell (a9 j h).1 (a9 j h).2.1 (a9 j h).2.2)
      (fun _ _ => Bas.J_eq ..) (fun i hi j hj => (bas_0 F).S_eq (b3 i hi) (b3 j hj)) (fun _ => rfl) (fun _ => rfl) (fun _ _ => rfl) (fun j => by (conv_lhs => rw [s_0_0]); rfl) (fun i j => by conv_lhs => rw [t_0_0]) (fun _ _ => rfl) b1 b2 b4
  · obtain ⟨a1,a2,a3,a4,a5,a6,a7,a8,a9,b1,b2,b3,b4⟩ := h1
    exact radcert (k := k_0_1) (N := N_0_1) (S := fun p q => S_0 (off_0 1+p) (off_0 1+q)) (X := X_0_1) (C := C_0_1) (F := F_0_1) (t := t_0_1) (J := fun i j => J_0_1 j i) (x := x_0_1) (a := a_0_1) (b := b_0_1) (s := s_0_1) (pt := pt_0_1) (th := fun j => th_0 (ci_0_1 j)) (u := fun j => U_0 (ci_0_1 j))
      (Ze_pos 0) (fun _ => Bas.fr_c ..) a1 a2 a3 a4 a5 a6 ((mesh_0 F).cell a7 (mesh_0 F).g0.le a8) (fun j h => (mesh_0 F).cell (a9 j h).1 (a9 j h).2.1 (a9 j h).2.2)
      (fun _ _ => Bas.J_eq ..) (fun i hi j hj => (bas_0 F).S_eq (b3 i hi) (b3 j hj)) (fun _ => rfl) (fun _ => rfl) (fun _ _ => rfl) (fun j => by (conv_lhs => rw [s_0_1]); rfl) (fun i j => by conv_lhs => rw [t_0_1]) (fun _ _ => rfl) b1 b2 b4
  · obtain ⟨a1,a2,a3,a4,a5,a6,a7,a8,a9,b1,b2,b3,b4⟩ := h2
    exact radcert (k := k_0_2) (N := N_0_2) (S := fun p q => S_0 (off_0 2+p) (off_0 2+q)) (X := X_0_2) (C := C_0_2) (F := F_0_2) (t := t_0_2) (J := fun i j => J_0_2 j i) (x := x_0_2) (a := a_0_2) (b := b_0_2) (s := s_0_2) (pt := pt_0_2) (th := fun j => th_0 (ci_0_2 j)) (u := fun j => U_0 (ci_0_2 j))
      (Ze_pos 0) (fun _ => Bas.fr_c ..) a1 a2 a3 a4 a5 a6 ((mesh_0 F).cell a7 (mesh_0 F).g0.le a8) (fun j h => (mesh_0 F).cell (a9 j h).1 (a9 j h).2.1 (a9 j h).2.2)
      (fun _ _ => Bas.J_eq ..) (fun i hi j hj => (bas_0 F).S_eq (b3 i hi) (b3 j hj)) (fun _ => rfl) (fun _ => rfl) (fun _ _ => rfl) (fun j => by (conv_lhs => rw [s_0_2]); rfl) (fun i j => by conv_lhs => rw [t_0_2]) (fun _ _ => rfl) b1 b2 b4
  · obtain ⟨a1,a2,a3,a4,a5,a6,a7,a8,a9,b1,b2,b3,b4⟩ := h3
    exact radcert (k := k_0_3) (N := N_0_3) (S := fun p q => S_0 (off_0 3+p) (off_0 3+q)) (X := X_0_3) (C := C_0_3) (F := F_0_3) (t := t_0_3) (J := fun i j => J_0_3 j i) (x := x_0_3) (a := a_0_3) (b := b_0_3) (s := s_0_3) (pt := pt_0_3) (th := fun j => th_0 (ci_0_3 j)) (u := fun j => U_0 (ci_0_3 j))
      (Ze_pos 0) (fun _ => Bas.fr_c ..) a1 a2 a3 a4 a5 a6 ((mesh_0 F).cell a7 (mesh_0 F).g0.le a8) (fun j h => (mesh_0 F).cell (a9 j h).1 (a9 j h).2.1 (a9 j h).2.2)
      … (16 more lines like those above)
      (fun _ _ => Bas.J_eq ..) (fun i hi j hj => (bas_0 F).S_eq (b3 i hi) (b3 j hj)) (fun _ => rfl) (fun _ => rfl) (fun _ _ => rfl) (fun j => by (conv_lhs => rw [s_0_7]); rfl) (fun i j => by conv_lhs => rw [t_0_7]) (fun _ _ => rfl) b1 b2 b4

-- Left out here: 9 repetitive declarations (Facts, bas_1, mesh_1, …, Facts).
lemma cen_d (A B) : ‖cen A-cen B‖=|Zp A-Zp B| := by simp [cen,EuclideanSpace.norm_eq,Fin.sum_univ_three,sqrt_sq_eq_abs]
def Vs (A : ℕ) (r : ℝ) := ∑ j ∈ range 4, rq A j*softCoulomb (1/√(wK+rv A j)) r
def VV (A : ℕ) (x : Space) := Vs A ‖x-cen A‖-Ze A/‖x-cen A‖
@[fun_prop] lemma VV_w (A) : Weight (VV A) := Weight.sub (Slow.sum _ fun _ _ => (Slow.const _).mul (soft_s' _ (by fun_prop))).weight (by fun_prop)
def Brk (lo hi i M : ℕ) (r : ℝ) := lo≤8192*r ∧ (i<M → 8192*r≤hi)
lemma brk (m : Mesh) {lo hi : ℕ → ℕ} (h : ∀ i< m.M+1, lo i≤8192*m.g i ∧ 8192*m.g (i+1)≤hi i) {r i} (p : 0<r) (e : idx m.g m.M r=i) (A) : i< m.M+1 ∧ Brk (lo i) (hi i) i m.M r ∧ vB A (m.g i) (m.g (i+1)) ≤ Vs A r := by
  subst e
  --> ⊢ idx m.g m.M r < m.M + 1 ∧ Brk (lo (idx m.g m.M r)) (hi (idx m.g m.M r)) (idx m.g m.M r) m.M r ∧ vB A (m.g (idx m.g m.M r)) (m.g (idx m.g m.M r + 1)) ≤ Vs A r
  have a := Nat.lt_succ_of_le (idx_le m.g m.M r); have b := idx_lo m.M (m.g0.trans_lt p); have ⟨c,d⟩ := h _ a
  --> a : idx m.g m.M r < m.M.succ;  b : m.g (idx m.g m.M r) < r
  --> c : ↑(lo (idx m.g m.M r)) ≤ 8192 * m.g (idx m.g m.M r)
  --> d : 8192 * m.g (idx m.g m.M r + 1) ≤ ↑(hi (idx m.g m.M r))
  exact ⟨a,⟨by linarith,fun k => by linarith [idx_hi k]⟩,cell_le (fun _ => Minorant.sum fun j _ => minorant_soft _ _) (m.gn (idx_le ..)) b (idx_hi' m.gM r)⟩
lemma nfar {l h i M l' h' i' M' d : ℕ} {x A B : Space} (a : Brk l h i M ‖x-A‖) (b : Brk l' h' i' M' ‖x-B‖) (e : ‖A-B‖*1000=d) : ¬((i<M ∧ 1000*h+d*8192<1000*l') ∨ (i'<M' ∧ 1000*h'+d*8192<1000*l) ∨ (i<M ∧ i'<M' ∧ 1000*(h+h')<d*8192)) := by
  have t := norm_sub_le_norm_sub_add_norm_sub (E := Space)
  --> t : ∀ (a b c : Space), ‖a - c‖ ≤ ‖a - b‖ + ‖b - c‖
  rintro (⟨p,k⟩|⟨p,k⟩|⟨p,q,k⟩) <;> rify at k
  --> p : i < M;  k : 1000 * ↑h + ↑d * 8192 < 1000 * ↑l'  ⊢ False
  · linarith [a.2 p,b.1,t x A B]
  --> p : i' < M';  k : 1000 * ↑h' + ↑d * 8192 < 1000 * ↑l  ⊢ False
  · linarith [b.2 p,a.1,t x B A,norm_sub_rev A B]
  --> p : i < M;  q : i' < M';  k : 1000 * (↑h + ↑h') < ↑d * 8192  ⊢ False
  · linarith [a.2 p,b.2 q,t A x B,norm_sub_rev A x]
lemma Brk.sq {l h i M r} (a : Brk l h i M r) : (l*l:ℝ)≤(8192*r)^2 ∧ (i<M → (8192*r)^2≤h*h) := by
  have := l.cast_nonneg (α := ℝ); /-> this : 0 ≤ ↑l -/ exact ⟨by nlinarith [a.1],fun k => by nlinarith [a.1,a.2 k]⟩
def dnsy (m : Mesh) (c : Space) (u : Space → ℝ) (x : Space) := (m.w ‖x-c‖*(gradSq u x/2)+m.v ‖x-c‖*u x^2)-(m.gam ‖x-c‖*flux c u x+m.dv ‖x-c‖*u x^2)
lemma dnsy_i (m c) {u} (h : Test u) : Integrable (dnsy m c u) ∧ ∫ x, dnsy m c u x=FA (fun x => m.w ‖x-c‖) (fun x => m.v ‖x-c‖) u := by
  have i : Integrable fun x => m.w ‖x-c‖*(gradSq u x/2)+m.v ‖x-c‖*u x^2 := (((m.w_s c).weight.mul_rapid (by fun_prop)).add ((m.v_w c).mul_rapid (by fun_prop))).integrable
  have f := m.field c h
  --> f : have F := fun x => m.gam ‖x - c‖ * flux c u x + m.dv ‖x - c‖ * u x ^ 2; Integrable F volume ∧ ∫ (x : Space), F x = 0
  exact ⟨i.sub f.1, by unfold dnsy; rw [integral_sub i f.1,f.2,sub_zero]; /-> ⊢ ∫ (a : Space), m.w ‖a - c‖ * (gradSq u a / 2) + m.v ‖a - c‖ * u a ^ 2 = … -/ rfl⟩
lemma vec3 (x y z : Space) {a b c a' b' c' e f g Q : ℝ} (h0 : |a-a'| *‖x‖≤e) (h1 : |b-b'| *‖y‖≤f) (h2 : |c-c'| *‖z‖≤g) (h : ‖a'•x+b'•y+c'•z‖^2≤Q) : ‖a•x+b•y+c•z‖^2≤(√Q+e+f+g)^2 := by
  gcongr; rw [show a•x+b•y+c•z=(a'•x+b'•y+c'•z)+(a-a')•x+(b-b')•y+(c-c')•z by module]
  --> ⊢ ‖a' • x + b' • y + c' • z + (a - a') • x + (b - b') • y + (c - c') • z‖ ≤ √Q + e + f + g
  refine norm_add_le_of_le (norm_add_le_of_le (norm_add_le_of_le (le_sqrt_of_sq_le h) ?_) ?_) ?_ <;> rwa [norm_smul]
section
variable (F0 : At0.Facts) (F1 : At1.Facts) (F2 : At2.Facts) (F : Low.Facts)
include F in
lemma ptw (u x) (n0 : x≠cen 0) (n1 : x≠cen 1) (n2 : x≠cen 2) : dnsy (mesh_0 F0) (cen 0) u x+dnsy (mesh_1 F1) (cen 1) u x+dnsy (mesh_2 F2) (cen 2) u x ≤ 1*(gradSq u x/2)+(VV 0 x+VV 1 x+VV 2 x-chem)*u x^2 := by
  obtain ⟨i0,e0⟩ : ∃ i, idx (mesh_0 F0).g (mesh_0 F0).M ‖x-cen 0‖=i := ⟨_,rfl⟩
  obtain ⟨l0,b0,v0⟩ := brk (mesh_0 F0) (lo := lo_0) (hi := hi_0) F0.2.2.2.2.2.2.2.1 (norm_sub_pos_iff.2 n0) e0 0
  --> l0 : i0 < (mesh_0 F0).M + 1;  b0 : Brk (lo_0 i0) (hi_0 i0) i0 (mesh_0 F0).M ‖x - cen 0‖
  --> v0 : vB 0 ((mesh_0 F0).g i0) ((mesh_0 F0).g (i0 + 1)) ≤ Vs 0 ‖x - cen 0‖
  obtain ⟨g0,m0,w0⟩ := (mesh_0 F0).info (Ze_pos 0) F0.1.2.2 (norm_sub_pos_iff.2 n0) (fun i => vB 0 ((mesh_0 F0).g i) ((mesh_0 F0).g (i+1))) e0
  --> g0 : |(mesh_0 F0).gam ‖x - cen 0‖ - (mesh_0 F0).gmid i0| * ‖x - cen 0‖ ≤ (mesh_0 F0).gerr i0
  --> m0 : ∀ (t : ℝ), t * (mesh_0 F0).gmid i0 * ‖x - cen 0‖ ^ 2 ≤ max (t * (mesh_0 F0).gmid i0 * (mesh_0 F0).g i0 ^ 2) (t * (mesh_0 F0).gmid i0 * (mesh_0 F0).g (i0 + 1) ^ 2)
  --> w0 : (mesh_0 F0).wl (fun i => vB 0 ((mesh_0 F0).g i) ((mesh_0 F0).g (i + 1))) i0 ≤ vB 0 ((mesh_0 F0).g i0) ((mesh_0 F0).g (i0 + 1)) - (mesh_0 F0).Z / ‖x - cen 0‖ - (mesh_0 F0).v ‖x - cen 0‖ + (mesh_0 F0).dv ‖x - cen 0‖
  change |_-gm_0 i0| *_≤ge_0 i0 at g0
  --> g0 : |(mesh_0 F0).gam ‖x - cen 0‖ - gm_0 i0| * ‖x - cen 0‖ ≤ ge_0 i0
  change ∀ t, t*gm_0 i0*_ ≤ max (t*gm_0 i0*g_0 i0^2) (t*gm_0 i0*g_0 (i0+1)^2) at m0
  --> m0 : ∀ (t : ℝ), t * gm_0 i0 * ‖x - cen 0‖ ^ 2 ≤ max (t * gm_0 i0 * g_0 i0 ^ 2) (t * gm_0 i0 * g_0 (i0 + 1) ^ 2)
  change wl_0 i0 ≤ _-Ze 0/_-_+_ at w0
  --> w0 : wl_0 i0 ≤ … - Ze 0 / ‖x - cen 0‖ - (mesh_0 F0).v ‖x - cen 0‖ + (mesh_0 F0).dv ‖x - cen 0‖
  have t0 : (mesh_0 F0).w ‖x-cen 0‖=if i0<K_0 then th_0 i0 else 0 := by rw [← e0]; /-> ⊢ (mesh_0 F0).w ‖x - cen 0‖ = if idx (mesh_0 F0).g (mesh_0 F0).M ‖x - cen 0‖ < K_0 then th_0 (idx (mesh_0 F0).g (mesh_0 F0).M ‖x - cen 0‖) else 0 -/ rfl
  obtain ⟨i1,e1⟩ : ∃ i, idx (mesh_1 F1).g (mesh_1 F1).M ‖x-cen 1‖=i := ⟨_,rfl⟩
  obtain ⟨l1,b1,v1⟩ := brk (mesh_1 F1) (lo := lo_1) (hi := hi_1) F1.2.2.2.2.2.2.2.1 (norm_sub_pos_iff.2 n1) e1 1
  --> l1 : i1 < (mesh_1 F1).M + 1;  b1 : Brk (lo_1 i1) (hi_1 i1) i1 (mesh_1 F1).M ‖x - cen 1‖
  --> v1 : vB 1 ((mesh_1 F1).g i1) ((mesh_1 F1).g (i1 + 1)) ≤ Vs 1 ‖x - cen 1‖
  obtain ⟨g1,m1,w1⟩ := (mesh_1 F1).info (Ze_pos 1) F1.1.2.2 (norm_sub_pos_iff.2 n1) (fun i => vB 1 ((mesh_1 F1).g i) ((mesh_1 F1).g (i+1))) e1
  --> g1 : |(mesh_1 F1).gam ‖x - cen 1‖ - (mesh_1 F1).gmid i1| * ‖x - cen 1‖ ≤ (mesh_1 F1).gerr i1
  --> m1 : ∀ (t : ℝ), t * (mesh_1 F1).gmid i1 * ‖x - cen 1‖ ^ 2 ≤ max (t * (mesh_1 F1).gmid i1 * (mesh_1 F1).g i1 ^ 2) (t * (mesh_1 F1).gmid i1 * (mesh_1 F1).g (i1 + 1) ^ 2)
  --> w1 : (mesh_1 F1).wl (fun i => vB 1 ((mesh_1 F1).g i) ((mesh_1 F1).g (i + 1))) i1 ≤ vB 1 ((mesh_1 F1).g i1) ((mesh_1 F1).g (i1 + 1)) - (mesh_1 F1).Z / ‖x - cen 1‖ - (mesh_1 F1).v ‖x - cen 1‖ + (mesh_1 F1).dv ‖x - cen 1‖
  change |_-gm_1 i1| *_≤ge_1 i1 at g1
  --> g1 : |(mesh_1 F1).gam ‖x - cen 1‖ - gm_1 i1| * ‖x - cen 1‖ ≤ ge_1 i1
  change ∀ t, t*gm_1 i1*_ ≤ max (t*gm_1 i1*g_1 i1^2) (t*gm_1 i1*g_1 (i1+1)^2) at m1
  --> m1 : ∀ (t : ℝ), t * gm_1 i1 * ‖x - cen 1‖ ^ 2 ≤ max (t * gm_1 i1 * g_1 i1 ^ 2) (t * gm_1 i1 * g_1 (i1 + 1) ^ 2)
  change wl_1 i1 ≤ _-Ze 1/_-_+_ at w1
  --> w1 : wl_1 i1 ≤ … - Ze 1 / ‖x - cen 1‖ - (mesh_1 F1).v ‖x - cen 1‖ + (mesh_1 F1).dv ‖x - cen 1‖
  have t1 : (mesh_1 F1).w ‖x-cen 1‖=if i1<K_1 then th_1 i1 else 0 := by rw [← e1]; /-> ⊢ (mesh_1 F1).w ‖x - cen 1‖ = if idx (mesh_1 F1).g (mesh_1 F1).M ‖x - cen 1‖ < K_1 then th_1 (idx (mesh_1 F1).g (mesh_1 F1).M ‖x - cen 1‖) else 0 -/ rfl
  obtain ⟨i2,e2⟩ : ∃ i, idx (mesh_2 F2).g (mesh_2 F2).M ‖x-cen 2‖=i := ⟨_,rfl⟩
  obtain ⟨l2,b2,v2⟩ := brk (mesh_2 F2) (lo := lo_2) (hi := hi_2) F2.2.2.2.2.2.2.2.1 (norm_sub_pos_iff.2 n2) e2 2
  --> l2 : i2 < (mesh_2 F2).M + 1;  b2 : Brk (lo_2 i2) (hi_2 i2) i2 (mesh_2 F2).M ‖x - cen 2‖
  --> v2 : vB 2 ((mesh_2 F2).g i2) ((mesh_2 F2).g (i2 + 1)) ≤ Vs 2 ‖x - cen 2‖
  obtain ⟨g2,m2,w2⟩ := (mesh_2 F2).info (Ze_pos 2) F2.1.2.2 (norm_sub_pos_iff.2 n2) (fun i => vB 2 ((mesh_2 F2).g i) ((mesh_2 F2).g (i+1))) e2
  --> g2 : |(mesh_2 F2).gam ‖x - cen 2‖ - (mesh_2 F2).gmid i2| * ‖x - cen 2‖ ≤ (mesh_2 F2).gerr i2
  --> m2 : ∀ (t : ℝ), t * (mesh_2 F2).gmid i2 * ‖x - cen 2‖ ^ 2 ≤ max (t * (mesh_2 F2).gmid i2 * (mesh_2 F2).g i2 ^ 2) (t * (mesh_2 F2).gmid i2 * (mesh_2 F2).g (i2 + 1) ^ 2)
  --> w2 : (mesh_2 F2).wl (fun i => vB 2 ((mesh_2 F2).g i) ((mesh_2 F2).g (i + 1))) i2 ≤ vB 2 ((mesh_2 F2).g i2) ((mesh_2 F2).g (i2 + 1)) - (mesh_2 F2).Z / ‖x - cen 2‖ - (mesh_2 F2).v ‖x - cen 2‖ + (mesh_2 F2).dv ‖x - cen 2‖
  change |_-gm_2 i2| *_≤ge_2 i2 at g2
  --> g2 : |(mesh_2 F2).gam ‖x - cen 2‖ - gm_2 i2| * ‖x - cen 2‖ ≤ ge_2 i2
  change ∀ t, t*gm_2 i2*_ ≤ max (t*gm_2 i2*g_2 i2^2) (t*gm_2 i2*g_2 (i2+1)^2) at m2
  --> m2 : ∀ (t : ℝ), t * gm_2 i2 * ‖x - cen 2‖ ^ 2 ≤ max (t * gm_2 i2 * g_2 i2 ^ 2) (t * gm_2 i2 * g_2 (i2 + 1) ^ 2)
  change wl_2 i2 ≤ _-Ze 2/_-_+_ at w2
  --> w2 : wl_2 i2 ≤ … - Ze 2 / ‖x - cen 2‖ - (mesh_2 F2).v ‖x - cen 2‖ + (mesh_2 F2).dv ‖x - cen 2‖
  have t2 : (mesh_2 F2).w ‖x-cen 2‖=if i2<K_2 then th_2 i2 else 0 := by rw [← e2]; /-> ⊢ (mesh_2 F2).w ‖x - cen 2‖ = if idx (mesh_2 F2).g (mesh_2 F2).M ‖x - cen 2‖ < K_2 then th_2 (idx (mesh_2 F2).g (mesh_2 F2).M ‖x - cen 2‖) else 0 -/ rfl
  have st : 4413*‖x-cen 1‖^2+3736*‖x-cen 0‖^2=8149*‖x-cen 2‖^2+4413*3736*8149/1000000 := by simp [nsq,Fin.sum_univ_three,cen,Zp]; /-> ⊢ 4413 * (x.ofLp 0 ^ 2 + x.ofLp 1 ^ 2 + (x.ofLp 2 + 6.225) ^ 2) + 3736 * (x.ofLp 0 ^ 2 + x.ofLp 1 ^ 2 + (x.ofLp 2 - 1.924) ^ 2) = 8149 * (x.ofLp 0 ^ 2 + x.ofLp 1 ^ 2 + (x.ofLp 2 + 2.489) ^ 2) + 4413 * 3736 * 8149 / 1000000 -/ ring
  rcases (F.1 i0 l0 i2 l2).resolve_left (nfar b0 b2 (by rw [cen_d]; norm_num [Zp])) i1 l1 with ⟨p,k⟩|⟨p,q,k⟩|k|⟨tp,k⟩
  --> p : i2 < M_2
  --> k : 8149 * (hi_2 i2 * hi_2 i2) + 9016230378575 < 4413 * (lo_1 i1 * lo_1 i1) + 3736 * (lo_0 i0 * lo_0 i0)
  · exfalso; rify at k; /-> k : 8149 * (↑(hi_2 i2) * ↑(hi_2 i2)) + 9016230378575 < 4413 * (↑(lo_1 i1) * ↑(lo_1 i1)) + 3736 * (↑(lo_0 i0) * ↑(lo_0 i0))  ⊢ False -/ linarith only [k,st,b0.sq.1,b1.sq.1,b2.sq.2 p]
  --> p : i0 < M_0;  q : i1 < M_1
  --> k : 4413 * (hi_1 i1 * hi_1 i1) + 3736 * (hi_0 i0 * hi_0 i0) < 8149 * (lo_2 i2 * lo_2 i2) + 9016230378574
  · exfalso; rify at k; /-> k : 4413 * (↑(hi_1 i1) * ↑(hi_1 i1)) + 3736 * (↑(hi_0 i0) * ↑(hi_0 i0)) < 8149 * (↑(lo_2 i2) * ↑(lo_2 i2)) + 9016230378574  ⊢ False -/ linarith only [k,st,b0.sq.2 p,b1.sq.2 q,b2.sq.1]
  --> k : i1 < M_1 ∧ 1000 * hi_1 i1 + 3736 * 8192 < 1000 * lo_2 i2 ∨ i2 < M_2 ∧ 1000 * hi_2 i2 + 3736 * 8192 < 1000 * lo_1 i1 ∨ i1 < M_1 ∧ i2 < M_2 ∧ 1000 * (hi_1 i1 + hi_2 i2) < 3736 * 8192
  · exact (nfar b1 b2 (by rw [cen_d]; norm_num [Zp]) k).elim
  --> tp : 0 < tz i0 i1 i2;  k : gz i0 i1 i2 ^ 2 ≤ 2 * tz i0 i1 i2 * (wl_0 i0 + wl_1 i1 + wl_2 i2 - chem)
  have G := le_trans (vec3 _ _ _ g0 g1 g2 (by
    refine le_trans (le_of_eq ?_) (sub_le_sub_right (sub_le_sub_right (sub_le_sub_right (add_le_add (add_le_add (m0 _) (m1 _)) (m2 _)) _) _) _)
    --> ⊢ ‖gm_0 i0 • (x - cen 0) + gm_1 i1 • (x - cen 1) + gm_2 i2 • (x - cen 2)‖ ^ 2 = (gm_0 i0 + gm_1 i1 + gm_2 i2) * gm_0 i0 * ‖x - cen 0‖ ^ 2 + (gm_0 i0 + gm_1 i1 + gm_2 i2) * gm_1 i1 * ‖x - cen 1‖ ^ 2 + (gm_0 i0 + gm_1 i1 + gm_2 i2) * gm_2 i2 * ‖x - cen 2‖ ^ 2 - gm_0 i0 * gm_1 i1 * 8.149 ^ 2 - gm_0 i0 * gm_2 i2 * 4.413 ^ 2 - gm_1 i1 * gm_2 i2 * 3.736 ^ 2
    simp [EuclideanSpace.real_norm_sq_eq,Fin.sum_univ_three,cen,Zp]; ring)) k
  --> G : ‖(mesh_0 F0).gam ‖x - cen 0‖ • (x - cen 0) + (mesh_1 F1).gam ‖x - cen 1‖ • (x - cen 1) + (mesh_2 F2).gam ‖x - cen 2‖ • (x - cen 2)‖ ^ 2 ≤ 2 * tz i0 i1 i2 * (wl_0 i0 + wl_1 i1 + wl_2 i2 - chem)
  rw [← div_le_iff₀' (by positivity)] at G
  --> G : … / (2 * tz i0 i1 i2) ≤ wl_0 i0 + wl_1 i1 + wl_2 i2 - chem
  have W := mul_le_mul_of_nonneg_right (add_le_add (add_le_add (add_le_add G (add_le_add w0 v0)) (add_le_add w1 v1)) (add_le_add w2 v2)) (sq_nonneg (u x))
  have a (k) := amgm tp (pd (unit k) u x) (-((mesh_0 F0).gam ‖x-cen 0‖*(x k-cen 0 k)+(mesh_1 F1).gam ‖x-cen 1‖*(x k-cen 1 k)+(mesh_2 F2).gam ‖x-cen 2‖*(x k-cen 2 k))*u x)
  have tt : (mesh_0 F0).w ‖x-cen 0‖=1-tz i0 i1 i2-(mesh_1 F1).w ‖x-cen 1‖-(mesh_2 F2).w ‖x-cen 2‖ := by rw [t0,t1,t2,tz]; /-> ⊢ (if i0 < K_0 then th_0 i0 else 0) = (1 - (((1 - if i0 < K_0 then th_0 i0 else 0) - if i1 < K_1 then th_1 i1 else 0) - if i2 < K_2 then th_2 i2 else 0) - if i1 < K_1 then th_1 i1 else 0) - if i2 < K_2 then th_2 i2 else 0 -/ ring
  simp only [dnsy,tt,flux,gradSq,VV,EuclideanSpace.real_norm_sq_eq,Fin.sum_univ_three,PiLp.add_apply,PiLp.smul_apply,PiLp.sub_apply,smul_eq_mul] at W ⊢
  linear_combination W+(a 0+a 1+a 2)/2
lemma nuc_eq : nuclei=[(Ze 1,cen 1),(Ze 2,cen 2),(Ze 0,cen 0)] := by simp [nuclei,Ze,cen,Zp]
lemma nuc_rep : nuclearRepulsion nuclei=3/3.736+33/8.149+11/4.413 := by
  simp only [nuc_eq,nuclearRepulsion,List.map,cen_d]; /-> ⊢ [Ze 1 * Ze 2 / |Zp 1 - Zp 2|, Ze 1 * Ze 0 / |Zp 1 - Zp 0|].sum + ([Ze 2 * Ze 0 / |Zp 2 - Zp 0|].sum + ([].sum + 0)) = 3 / 3.736 + 33 / 8.149 + 11 / 4.413 -/ norm_num [Ze,Zp]
include F0 F1 F2 F in
theorem lower15 (O : Om.Facts) (A : Ang.Facts) (T : Atm.Facts) : Elow ≤ (molecule 15 8 nuclei).groundEnergy := by
  rw [(regular_molecule ..).le_groundEnergy_iff_states]; rintro ψ ⟨s,c,hP,hn⟩
  --> ψ : (Fin 15 → Space) → ℝ;  s : ContDiff ℝ (↑⊤) ψ;  c : HasCompactSupport ψ
  --> hP : (molecule 15 8 nuclei).Allowed ψ;  hn : ∫ (x : Fin 15 → Space), ψ x ^ 2 = 1
  --> ⊢ Elow ≤ (molecule 15 8 nuclei).energy ψ
  have h : Test ψ := ⟨s,c⟩; have hr := h.rapid
  --> hr : Rapid ψ
  have r0 := res_0 O A F0 ψ h hP hn; have r1 := res_1 O A F1 ψ h hP hn; have r2 := res_2 O A F2 ψ h hP hn
  --> r0 : C_0 ≤ ∑ i, FN (fun x => (mesh_0 F0).w ‖x - (bas_0 F0).c‖) (fun x => (mesh_0 F0).v ‖x - (bas_0 F0).c‖) ψ i + 1 * ∑ i, ∑ j < i, ∫ (x : Config 15), (bas_0 F0).ww (x i) (x j) * ψ x ^ 2
  --> r1 : C_1 ≤ ∑ i, FN (fun x => (mesh_1 F1).w ‖x - (bas_1 F1).c‖) (fun x => (mesh_1 F1).v ‖x - (bas_1 F1).c‖) ψ i + 1 * ∑ i, ∑ j < i, ∫ (x : Config 15), (bas_1 F1).ww (x i) (x j) * ψ x ^ 2
  --> r2 : C_2 ≤ ∑ i, FN (fun x => (mesh_2 F2).w ‖x - (bas_2 F2).c‖) (fun x => (mesh_2 F2).v ‖x - (bas_2 F2).c‖) ψ i + 0 * ∑ i, ∑ j < i, ∫ (x : Config 15), (bas_2 F2).ww (x i) (x j) * ψ x ^ 2
  have lf (m : Mesh) (c i) := lifts_FA h i (m.w_s c).weight (m.v_w c)
  --> lf : ∀ (m : Mesh) (c : Space) (i : Fin 15), (Slice.one i).Lifts ψ (FA (fun x => m.w ‖x - c‖) fun x => m.v ‖x - c‖) (FN (fun x => m.w ‖x - c‖) (fun x => m.v ‖x - c‖) ψ i)
  have o := sum_le_sum (s := univ) fun i _ => (((lf (mesh_0 F0) (cen 0) i).add (lf (mesh_1 F1) (cen 1) i)).add (lf (mesh_2 F2) (cen 2) i)).le (lifts_FA h i (w := fun _ => 1) (v := fun x => VV 0 x+VV 1 x+VV 2 x-chem) (by fun_prop) (by fun_prop)) fun x => by
    --> i : Fin 15;  x✝ : i ∈ univ;  x : Config 15  ⊢ (long)
    have hu := (Slice.one i).test h x; generalize (fun y => ψ ((Slice.one i).put x y))=u at *
    --> u : Space → ℝ;  hu : Test u
    --> ⊢ FA (fun x => (mesh_0 F0).w ‖x - cen 0‖) (fun x => (mesh_0 F0).v ‖x - cen 0‖) u + FA (fun x => (mesh_1 F1).w ‖x - cen 1‖) (fun x => (mesh_1 F1).v ‖x - cen 1‖) u + FA (fun x => (mesh_2 F2).w ‖x - cen 2‖) (fun x => (mesh_2 F2).v ‖x - cen 2‖) u ≤ FA (fun x => 1) (fun x => VV 0 x + VV 1 x + VV 2 x - chem) u
    have i (m c) := (dnsy_i m c hu).1
    --> x✝ : i✝ ∈ univ;  i : ∀ (m : Mesh) (c : Space), Integrable (dnsy m c u) volume
    simp only [← (dnsy_i _ _ hu).2]; rw [← integral_add (i ..) (i ..),← integral_add ((i ..).fun_add (i ..)) (i ..)]
    --> ⊢ ∫ (a : Space), dnsy (mesh_0 F0) (cen 0) u a + dnsy (mesh_1 F1) (cen 1) u a + dnsy (mesh_2 F2) (cen 2) u a ≤ …
    refine integral_mono_ae (((i ..).add (i ..)).add (i ..)) (by fun_prop) ?_
    --> ⊢ (fun a => …) ≤ᵐ[volume] fun x => (fun x => 1) x * (gradSq u x / 2) + … x * u x ^ 2
    filter_upwards [volume.ae_ne (cen 0),volume.ae_ne (cen 1),volume.ae_ne (cen 2)] with x using ptw F0 F1 F2 F u x
  --> o : ∑ i, (FN (fun x => (mesh_0 F0).w ‖x - cen 0‖) (fun x => (mesh_0 F0).v ‖x - cen 0‖) ψ i + FN (fun x => (mesh_1 F1).w ‖x - cen 1‖) (fun x => (mesh_1 F1).v ‖x - cen 1‖) ψ i + FN (fun x => (mesh_2 F2).w ‖x - cen 2‖) (fun x => (mesh_2 F2).v ‖x - cen 2‖) ψ i) ≤ ∑ i, FN (fun x => 1) (fun x => VV 0 x + VV 1 x + VV 2 x - chem) ψ i
  have mp := O.1.1
  --> mp : 0 < mK
  have iw (B : Bas) (i j) : Integrable fun x => B.ww (x i) (x j)*ψ x^2 := ((B.ww_w i j).mul_rapid (by fun_prop)).integrable
  have iv (i) : Integrable fun x => (VV 0 (x i)+VV 1 (x i)+VV 2 (x i)-chem)*ψ x^2 := by fun_prop
  have p : ∫ x, ∑ i, ((VV 0 (x i)+VV 1 (x i)+VV 2 (x i)-chem)*ψ x^2+∑ j ∈ Iio i, ((bas_0 F0).ww (x i) (x j)*ψ x^2+(bas_1 F1).ww (x i) (x j)*ψ x^2)) ≤ ∫ x, (molecule 15 8 nuclei).potential x*ψ x^2-(Elow-C_0-C_1-C_2)*ψ x^2 := by
    refine integral_mono_ae (integrable_finsetSum _ fun i _ => (iv i).add (integrable_finsetSum _ fun j _ => (iw ..).add (iw ..))) (by fun_prop) ?_
    --> ⊢ (fun x => …) ≤ᵐ[volume] fun x => …
    filter_upwards [ae_distinct] with x hx
    --> x : Fin 15 → Space;  hx : ∀ (i j : Fin 15), i ≠ j → x i ≠ x j
    --> ⊢ ∑ i, ((VV 0 (x i) + VV 1 (x i) + VV 2 (x i) - chem) * ψ x ^ 2 + ∑ j < i, ((bas_0 F0).ww (x i) (x j) * ψ x ^ 2 + (bas_1 F1).ww (x i) (x j) * ψ x ^ 2)) ≤ (molecule 15 8 nuclei).potential x * ψ x ^ 2 - (Elow - C_0 - C_1 - C_2) * ψ x ^ 2
    simp only [← add_mul,← sum_mul,← sub_mul]; gcongr ?_*_
    --> ⊢ ∑ i, (… - chem + ∑ i_1 < i, ((bas_0 F0).ww (x i) (x i_1) + (bas_1 F1).ww (x i) (x i_1))) ≤ (molecule 15 8 nuclei).potential x - (Elow - C_0 - C_1 - C_2)
    have on := onsager_clouds x (w := fun _ => wK) (fun _ => by unfold wK; positivity) (range 3 ×ˢ range 4) (fun a => rq a.1 a.2) (fun a => cen a.1) (v := fun a => rv a.1 a.2) fun a h => by simp only [mem_product,mem_range] at h; /-> a : ℕ × ℕ;  h : a.1 < 3 ∧ a.2 < 4  ⊢ 0 < rv a.1 a.2 -/ exact T.1 _ h.1 _ h.2
    --> on : ∑ i, (∑ a ∈ range 3 ×ˢ range 4, rq a.1 a.2 * softCoulomb (1 / √(wK + rv a.1 a.2)) ‖x i - cen a.1‖ - 1 / √(2 * π * wK)) - (∑ a ∈ range 3 ×ˢ range 4, ∑ b ∈ range 3 ×ˢ range 4, rq a.1 a.2 * softCoulomb (1 / √(rv a.1 a.2 + rv b.1 b.2)) ‖cen a.1 - cen b.1‖ * rq b.1 b.2) / 2 ≤ ∑ i, ∑ j < i, softCoulomb (1 / √(wK + wK)) ‖x i - x j‖
    rw [show 1/√(wK+wK)=mK by rw [show wK+wK=(1/mK)^2 by unfold wK; ring,sqrt_sq (by positivity),one_div_one_div]] at on
    --> on : … ≤ ∑ i, ∑ j < i, softCoulomb mK ‖x i - x j‖
    have ww : ∑ i, ∑ j ∈ Iio i, ((bas_0 F0).ww (x i) (x j)+(bas_1 F1).ww (x i) (x j)) ≤ ∑ i, ∑ j ∈ Iio i, SS ‖x i-x j‖ := by
      refine sum_le_sum fun i _ => sum_le_sum fun j hj => ?_
      --> i : Fin 15;  x✝ : i ∈ univ;  j : Fin 15;  hj : j ∈ Iio i
      --> ⊢ (bas_0 F0).ww (x i) (x j) + (bas_1 F1).ww (x i) (x j) ≤ SS ‖x i - x j‖
      have p := SS_pos O (norm_sub_pos_iff.2 (hx i j (mem_Iio.1 hj).ne'))
      --> p : 0 < SS ‖x i - x j‖
      have t := norm_sub_le_norm_sub_add_norm_sub (cen 0) (x i) (cen 1)
      --> t : ‖cen 0 - cen 1‖ ≤ ‖cen 0 - x i‖ + ‖x i - cen 1‖
      rw [cen_d,norm_sub_rev,show |Zp 0-Zp 1|=8.149 by norm_num [Zp]] at t
      --> t : 8.149 ≤ ‖x i - cen 0‖ + ‖x i - cen 1‖
      have : (bas_0 F0).chi (x i)=0 ∨ (bas_1 F1).chi (x i)=0 := by
        by_contra! k; simp only [Bas.chi,ne_eq,ite_eq_right_iff,Classical.not_imp] at k
        --> k : (‖x i - (bas_0 F0).c‖ ≤ (bas_0 F0).R ∧ ¬1 = 0) ∧ ‖x i - (bas_1 F1).c‖ ≤ (bas_1 F1).R ∧ ¬1 = 0
        --> ⊢ False
        exact (t.trans (add_le_add k.1.1 k.2.1)).not_gt F.2.1
      rcases this with k|k <;> simp only [Bas.ww,k] <;> unfold Bas.chi <;> split_ifs <;> linarith only [p]
    have d : ∑ i : Fin 15, ∑ j ∈ Iio i, dK=105*dK := by simp only [sum_const,← sum_smul,Fin.card_Iio]; rw [show ∑ i : Fin 15, i.val=105 by decide]; /-> ⊢ 105 • dK = 105 * dK -/ simp
    have q : (∑ a ∈ range 3 ×ˢ range 4, ∑ b ∈ range 3 ×ˢ range 4, rq a.1 a.2*softCoulomb (1/√(rv a.1 a.2+rv b.1 b.2)) ‖cen a.1-cen b.1‖*rq b.1 b.2)=QQ := by simp only [QQ,sum_product,cen_d,soft_eq]
    rw [q] at on; simp only [sum_product,sum_range_succ _ 2,sum_range_succ _ 1,sum_range_one] at on
    --> on : ∑ x_1, (∑ x_2 ∈ range 4, rq 0 x_2 * softCoulomb (1 / √(wK + rv 0 x_2)) ‖x x_1 - cen 0‖ + ∑ x_2 ∈ range 4, rq 1 x_2 * softCoulomb (1 / √(wK + rv 1 x_2)) ‖x x_1 - cen 1‖ + ∑ x_2 ∈ range 4, rq 2 x_2 * softCoulomb (1 / √(wK + rv 2 x_2)) ‖x x_1 - cen 2‖ - 1 / √(2 * π * wK)) - QQ / 2 ≤ …
    simp only [SS,sum_add_distrib,sum_sub_distrib,d] at ww
    --> ww : ∑ x_1, ∑ x_2 < x_1, (bas_0 F0).ww (x x_1) (x x_2) + ∑ x_1, ∑ x_2 < x_1, (bas_1 F1).ww (x x_1) (x x_2) ≤ ∑ x_1, ∑ x_2 < x_1, 1 / ‖x x_1 - x x_2‖ - ∑ x_1, ∑ x_2 < x_1, softCoulomb mK ‖x x_1 - x x_2‖ + 105 * dK
    simp only [molecule,nuc_rep]
    --> ⊢ … ≤ coulomb nuclei x + (3 / 3.736 + 33 / 8.149 + 11 / 4.413) - (Elow - C_0 - C_1 - C_2)
    simp only [coulomb,nuc_eq,List.map,List.sum_cons,List.sum_nil,VV,Vs,Elow,sum_add_distrib,sum_sub_distrib,sum_const,card_univ,Fintype.card_fin,nsmul_eq_mul,Nat.cast_ofNat] at on ⊢
    --> on : ∑ x_1, … + ∑ x_1, … + ∑ x_1, … - 15 * (1 / √(2 * π * wK)) - QQ / 2 ≤ …  ⊢ (long)
    linarith only [on,ww]
  have ij (i) := integrable_finsetSum (Iio i) fun j _ => (iw (bas_0 F0) i j).fun_add (iw (bas_1 F1) i j)
  --> ij : ∀ (i : Fin 15), Integrable (fun a => ∑ i_1 < i, ((bas_0 F0).ww (a i) (a i_1) * ψ a ^ 2 + (bas_1 F1).ww (a i) (a i_1) * ψ a ^ 2)) volume
  rw [integral_finsetSum _ fun i _ => (iv i).fun_add (ij i),integral_sub (by fun_prop) (by fun_prop),integral_const_mul,hn] at p
  --> p : ∑ i, ∫ (a : Fin 15 → Space), (VV 0 (a i) + VV 1 (a i) + VV 2 (a i) - chem) * ψ a ^ 2 + ∑ i_1 < i, ((bas_0 F0).ww (a i) (a i_1) * ψ a ^ 2 + (bas_1 F1).ww (a i) (a i_1) * ψ a ^ 2) ≤ (∫ (a : Fin 15 → Space), (molecule 15 8 nuclei).potential a * ψ a ^ 2) - (Elow - C_0 - C_1 - C_2) * 1
  simp only [integral_add (iv _) (ij _)] at p
  --> p : ∑ x, ((∫ (a : Fin 15 → Space), (VV 0 (a x) + VV 1 (a x) + VV 2 (a x) - chem) * ψ a ^ 2) + ∫ (a : Fin 15 → Space), ∑ i < x, ((bas_0 F0).ww (a x) (a i) * ψ a ^ 2 + (bas_1 F1).ww (a x) (a i) * ψ a ^ 2)) ≤ …
  simp only [fun i => integral_finsetSum (Iio i) fun j _ => (iw (bas_0 F0) i j).fun_add (iw (bas_1 F1) i j)] at p
  --> p : ∑ x, (… + ∑ i < x, ∫ (a : Fin 15 → Space), (bas_0 F0).ww (a x) (a i) * ψ a ^ 2 + (bas_1 F1).ww (a x) (a i) * ψ a ^ 2) ≤ …
  simp only [integral_add (iw ..) (iw ..),sum_add_distrib] at p
  --> p : (∑ x, ∫ (a : Fin 15 → Space), …) + ((∑ x, ∑ x_1 < x, ∫ (a : Fin 15 → Space), (bas_0 F0).ww (a x) (a x_1) * ψ a ^ 2) + ∑ x, ∑ x_1 < x, ∫ (a : Fin 15 → Space), (bas_1 F1).ww (a x) (a x_1) * ψ a ^ 2) ≤ …
  rw [energy_eq (by fun_prop) h.trial]
  --> ⊢ Elow ≤ ∑ i, (∫ (x : Config 15), gradSqOf i ψ x) / (2 * (molecule 15 8 nuclei).mass i) + ∫ (x : Fin 15 → Space), (molecule 15 8 nuclei).potential x * ψ x ^ 2
  simp only [show (bas_0 F0).c=cen 0 from rfl,show (bas_1 F1).c=cen 1 from rfl,show (bas_2 F2).c=cen 2 from rfl,FN,sum_add_distrib,one_mul,show ∀ i, (molecule 15 8 nuclei).mass i=1 from fun _ => rfl,mul_one,mean] at r0 r1 r2 o ⊢
  --> r0 : C_0 ≤ (∑ x, (∫ (x_1 : Config 15), (mesh_0 F0).w ‖x_1 x - cen 0‖ * gradSqOf x ψ x_1) / 2 + ∑ x, ∫ (x_1 : Config 15), (mesh_0 F0).v ‖x_1 x - cen 0‖ * ψ x_1 ^ 2) + …
  --> r1 : C_1 ≤ (∑ x, (∫ (x_1 : Config 15), (mesh_1 F1).w ‖x_1 x - cen 1‖ * gradSqOf x ψ x_1) / 2 + ∑ x, ∫ (x_1 : Config 15), (mesh_1 F1).v ‖x_1 x - cen 1‖ * ψ x_1 ^ 2) + …
  --> r2 : C_2 ≤ (∑ x, (∫ (x_1 : Config 15), (mesh_2 F2).w ‖x_1 x - cen 2‖ * gradSqOf x ψ x_1) / 2 + ∑ x, ∫ (x_1 : Config 15), (mesh_2 F2).v ‖x_1 x - cen 2‖ * ψ x_1 ^ 2) + …
  --> ⊢ Elow ≤ ∑ x, (∫ (x_1 : Config 15), gradSqOf x ψ x_1) / 2 + …
  linarith only [r0,r1,r2,o,p]
end
end
end

-- Module Hvz
section
noncomputable section
open Finset Real QM
def sgn (i : Fin 15) : ℤ := if i=0 then 1 else if i.val<8 then -1 else 0
def swp (i a : Fin 15) := if a=0 then i else a
open Equiv in
lemma swcase : ∀ a b : Fin 15, a≠b → (a.val<8 ↔ b.val<8) → ∀ i, (sgn i=0 ∧ sgn (swap a b i)=0) ∨ (sgn (swap a b i)=-sgn i ∧ ∀ k, swap a b (swap 0 i k)=swap 0 (swap a b i) k) ∨
    (sgn (swap a b i)=sgn i ∧ swp i a≠0 ∧ swp i b≠0 ∧ swp i a≠swp i b ∧ ((swp i a).val<8 ↔ (swp i b).val<8) ∧ ∀ k, swap a b (swap 0 i k)=swap 0 (swap a b i) (swap (swp i a) (swp i b) k)) := by
  intro a b h k i; revert i k h b a
  have : ∀ a b i : Fin 15, a=b ∨ ¬(a.val<8 ↔ b.val<8) ∨ (sgn i=0 ∧ sgn (swap a b i)=0) ∨ (sgn (swap a b i)=-sgn i ∧ ∀ k, swap a b (swap 0 i k)=swap 0 (swap a b i) k) ∨
    (sgn (swap a b i)=sgn i ∧ swp i a≠0 ∧ swp i b≠0 ∧ swp i a≠swp i b ∧ ((swp i a).val<8 ↔ (swp i b).val<8) ∧ ∀ k, swap a b (swap 0 i k)=swap 0 (swap a b i) (swap (swp i a) (swp i b) k)) := by
    set_option synthInstance.maxSize 2000 in decide +kernel
  exact fun a b h k i => ((this a b i).resolve_left h).resolve_left (not_not.2 k)
lemma int_perm {N} (σ : Equiv.Perm (Fin N)) (F : Config N → ℝ) : ∫ x, F (x ∘ σ)=∫ x, F x :=
  (volume_measurePreserving_piCongrLeft (fun _ : Fin N => Space) σ).symm.integral_comp' F
lemma pd_out {N} {f : Config N → ℝ} {x} (h : x ∉ tsupport f) (v) : pd v f x=0 := by simp [pd,fderiv_of_notMem_tsupport ℝ h]
lemma glue (nu) {f : Config 15 → ℝ} (hf : Test f) (R : ℝ) (hs : ∀ x, f x≠0 → R+1≤‖x 0‖ ∧ ∀ i≠0, ‖x i‖≤R)
    (hp : ∀ a b : Fin 15, a≠0 → b≠0 → a≠b → (a.val<8 ↔ b.val<8) → ∀ x, f (x ∘ Equiv.swap a b)=-f x) :
    (molecule 15 8 nu).groundEnergy*∫ x, f x^2 ≤ (molecule 15 8 nu).energy f := by
  let g (i : Fin 15) (x : Config 15) := f (x ∘ Equiv.swap 0 i)
  have hg (i) : Test (g i) := hf.comp (Proper.perm _) (contDiff_pi.2 fun _ => contDiff_apply _ _ _)
  have W : Weight (molecule 15 8 nu).potential := by fun_prop
  have := ((regular_molecule 15 8 nu).le_groundEnergy_iff.1 le_rfl) (fun x => ∑ i, (sgn i:ℝ)*g i x) (Test.sum _ fun i _ => (hg i).smooth_mul contDiff_const) fun a b h k x => by
    --> a b : Fin 15;  h : a ≠ b;  k : ↑a < 8 ↔ ↑b < 8;  x : Fin 15 → Space
    --> ⊢ (fun x => ∑ i, ↑(sgn i) * g i x) (x ∘ ⇑(Equiv.swap a b)) = -(fun x => ∑ i, ↑(sgn i) * g i x) x
    dsimp only; rw [← Equiv.sum_comp (Equiv.swap a b) fun i => sgn i*g i x,← sum_neg_distrib]; refine sum_congr rfl fun i _ => ?_
    --> i : Fin 15;  x✝ : i ∈ univ
    --> ⊢ ↑(sgn i) * g i (x ∘ ⇑(Equiv.swap a b)) = -(↑(sgn ((Equiv.swap a b) i)) * g ((Equiv.swap a b) i) x)
    rcases swcase a b h k i with ⟨p,q⟩|⟨p,q⟩|⟨p,c,d,e,m,q⟩
    --> p : sgn i = 0;  q : sgn ((Equiv.swap a b) i) = 0
    · simp [p,q]
    --> p : sgn ((Equiv.swap a b) i) = -sgn i
    --> q : ∀ (k : Fin 15), (Equiv.swap a b) ((Equiv.swap 0 i) k) = (Equiv.swap 0 ((Equiv.swap a b) i)) k
    · simp [p,g,Function.comp_def,q]
    --> p : sgn ((Equiv.swap a b) i) = sgn i;  c : swp i a ≠ 0;  d : swp i b ≠ 0;  e : swp i a ≠ swp i b
    --> m : ↑(swp i a) < 8 ↔ ↑(swp i b) < 8
    --> q : ∀ (k : Fin 15), (Equiv.swap a b) ((Equiv.swap 0 i) k) = (Equiv.swap 0 ((Equiv.swap a b) i)) ((Equiv.swap (swp i a) (swp i b)) k)
    · have := hp _ _ c d e m (x ∘ Equiv.swap 0 (Equiv.swap a b i))
      --> this : f ((x ∘ ⇑(Equiv.swap 0 ((Equiv.swap a b) i))) ∘ ⇑(Equiv.swap (swp i a) (swp i b))) = -f (x ∘ ⇑(Equiv.swap 0 ((Equiv.swap a b) i)))
      simp only [g,Function.comp_def,q,p] at this ⊢; rw [this]; /-> this : (f fun x_1 => x ((Equiv.swap 0 ((Equiv.swap a b) i)) ((Equiv.swap (swp i a) (swp i b)) x_1))) = -f fun x_1 => x ((Equiv.swap 0 ((Equiv.swap a b) i)) x_1)  ⊢ (↑(sgn i) * -f fun x_1 => x ((Equiv.swap 0 ((Equiv.swap a b) i)) x_1)) = -(↑(sgn i) * f fun x_1 => x ((Equiv.swap 0 ((Equiv.swap a b) i)) x_1)) -/ ring
  --> this : (molecule 15 8 nu).groundEnergy * ∫ (x : Fin 15 → Space), (∑ i, ↑(sgn i) * g i x) ^ 2 ≤ (molecule 15 8 nu).energy fun x => ∑ i, ↑(sgn i) * g i x
  have dj {i j} (h : j≠i) (x) : x ∉ tsupport (g i) ∨ x ∉ tsupport (g j) := by
    by_contra! k
    --> k : x ∈ tsupport (g i) ∧ x ∈ tsupport (g j)  ⊢ False
    have a : R+1≤‖x i‖ := closure_minimal (t := {x : Config 15 | R+1≤‖x i‖}) (fun y hy => by simpa using (hs _ hy).1) (isClosed_le (by fun_prop) (by fun_prop)) k.1
    have b : ‖x i‖≤R := closure_minimal (t := {x : Config 15 | ‖x i‖≤R}) (fun y hy => by simpa using (hs _ hy).2 (Equiv.swap 0 j i) (by simp [Equiv.swap_apply_eq_iff,h.symm])) (isClosed_le (by fun_prop) (by fun_prop)) k.2
    linarith
  have d (B : Fin 15 → Fin 15 → ℝ) (c) (h : ∀ i, B i i=c) (k : ∀ i j, j≠i → B i j=0) : ∑ i, ∑ j, sgn i*B i j*sgn j=8*c := by
    rw [sum_congr rfl fun i _ => Fintype.sum_eq_single i fun j n => by simp [k i j n]]
    --> ⊢ ∑ i, ↑(sgn i) * B i i * ↑(sgn i) = 8 * c
    simp only [h,mul_right_comm _ c,← sum_mul]; congr 1; /-> ⊢ ∑ i, ↑(sgn i) * ↑(sgn i) = 8 -/ exact_mod_cast (by decide : ∑ i, sgn i*sgn i=8)
  simp only [sq] at this ⊢
  --> this : (molecule 15 8 nu).groundEnergy * ∫ (x : Fin 15 → Space), (∑ i, ↑(sgn i) * g i x) * ∑ i, ↑(sgn i) * g i x ≤ …
  --> ⊢ (molecule 15 8 nu).groundEnergy * ∫ (x : Config 15), f x * f x ≤ (molecule 15 8 nu).energy f
  rw [← form_self,form_sum_sum W _ _ _ _ (fun i _ => (hg i).trial) (fun i _ => (hg i).trial),integral_sum_mul_sum _ _ _ _ fun i _ j _ => ((hg i).mul_smooth (hg j).smooth).integrable,
    d _ (∫ x, f x*f x) (fun i => int_perm _ fun x => f x*f x), d _ ((molecule 15 8 nu).energy f)] at this
  --> this : (molecule 15 8 nu).groundEnergy * (8 * ∫ (x : Config 15), f x * f x) ≤ 8 * (molecule 15 8 nu).energy f
  · linarith
  --> this : (molecule 15 8 nu).groundEnergy * (8 * ∫ (x : Config 15), f x * f x) ≤ ∑ i, ∑ j, ↑(sgn i) * form (molecule 15 8 nu) (g i) (g j) * ↑(sgn j)
  --> ⊢ ∀ (i : Fin 15), form (molecule 15 8 nu) (g i) (g i) = (molecule 15 8 nu).energy f
  · intro i; rw [← form_self,form,form]; symm; rw [← int_perm (Equiv.swap 0 i)]; congr 1; ext x
    --> i : Fin 15;  x : Fin 15 → Space
    --> ⊢ ∑ i_1, ∑ k, pd (unitOf i_1 k) f (x ∘ ⇑(Equiv.swap 0 i)) * pd (unitOf i_1 k) f (x ∘ ⇑(Equiv.swap 0 i)) / (2 * (molecule 15 8 nu).mass i_1) + (molecule 15 8 nu).potential (x ∘ ⇑(Equiv.swap 0 i)) * (f (x ∘ ⇑(Equiv.swap 0 i)) * f (x ∘ ⇑(Equiv.swap 0 i))) = ∑ i_1, ∑ k, pd (unitOf i_1 k) (g i) x * pd (unitOf i_1 k) (g i) x / (2 * (molecule 15 8 nu).mass i_1) + (molecule 15 8 nu).potential x * (g i x * g i x)
    rw [molecule_potential_comp]; congr 1; symm; rw [← Equiv.sum_comp (Equiv.swap 0 i)]; simp only [g,pd_relabel]; /-> ⊢ ∑ x_1, ∑ x_2, pd (unitOf x_1 x_2) f (x ∘ ⇑(Equiv.swap 0 i)) * pd (unitOf x_1 x_2) f (x ∘ ⇑(Equiv.swap 0 i)) / (2 * (molecule 15 8 nu).mass ((Equiv.swap 0 i) x_1)) = … -/ rfl
  --> this : (molecule 15 8 nu).groundEnergy * (8 * ∫ (x : Config 15), f x * f x) ≤ ∑ i, ∑ j, ↑(sgn i) * form (molecule 15 8 nu) (g i) (g j) * ↑(sgn j)
  --> ⊢ ∀ (i j : Fin 15), j ≠ i → form (molecule 15 8 nu) (g i) (g j) = 0
  all_goals intro i j h; refine integral_eq_zero_of_ae (.of_forall fun x => ?_); rcases dj h x with k|k <;> simp only [pd_out k,image_eq_zero_of_notMem_tsupport k] <;> simp
lemma supp_b {E} [NormedAddCommGroup E] [NormedSpace ℝ E] {f : E → ℝ} (h : Test f) : ∃ R>0, ∀ x, f x≠0 → ‖x‖≤R := by
  obtain ⟨R,p,k⟩ := h.compact.isBounded.exists_pos_norm_le; /-> R : ℝ;  p : R > 0;  k : ∀ x ∈ tsupport f, ‖x‖ ≤ R -/ exact ⟨R,p,fun x n => k x (subset_closure n)⟩
lemma farbump (D : ℝ) {ε : ℝ} (he : 0<ε) : ∃ χ : Space → ℝ, Test χ ∧ 0<∫ y, χ y^2 ∧ ∫ y, gradSq χ y ≤ ε*∫ y, χ y^2 ∧ ∀ y, χ y≠0 → D≤‖y‖ := by
  let b : ContDiffBump (0:Space) := default
  have hb : Test b := ⟨b.contDiff,b.hasCompactSupport⟩
  have p : 0<∫ y, b y^2 := integral_pos_of_integrable_nonneg_nonzero (x := 0) (b.continuous.pow 2) (by fun_prop) (fun _ => sq_nonneg _) (by simp [b.one_of_mem_closedBall (Metric.mem_closedBall_self b.rIn_pos.le)])
  obtain ⟨R,r,k⟩ := supp_b hb
  --> R : ℝ;  r : R > 0;  k : ∀ (x : Space), ↑b x ≠ 0 → ‖x‖ ≤ R
  obtain ⟨a,ha⟩ := exists_norm_eq Space (show 0≤R+1 by positivity)
  --> a : Space;  ha : ‖a‖ = R + 1
  obtain ⟨t,t0,t1,t2⟩ := (((show ContinuousAt (fun t : ℝ => t*D) 0 by fun_prop).eventually_lt_const (u := 1) (by simp)).and ((show ContinuousAt (fun t : ℝ => t^2*∫ y, gradSq b y) 0 by fun_prop).eventually_lt_const (u := ε*∫ y, b y^2) (by simpa using mul_pos he p))).exists_gt
  --> t : ℝ;  t0 : 0 < t;  t1 : t * D < 1
  --> t2 : t ^ 2 * ∫ (y : Space), gradSq (↑b) y < ε * ∫ (y : Space), ↑b y ^ 2
  have s := similarity₁ (.refl ℝ _) a t0
  --> s : ∀ (f : Space → ℝ), ∫ (y : Space), f (t • (LinearIsometryEquiv.refl ℝ Space) y + a) = (∫ (y : Space), f y) / t ^ 3 ∧ (Test f → Test fun y => f (t • (LinearIsometryEquiv.refl ℝ Space) y + a)) ∧ ∀ (y : Space), gradSq (fun y => f (t • (LinearIsometryEquiv.refl ℝ Space) y + a)) y = t ^ 2 * gradSq f (t • (LinearIsometryEquiv.refl ℝ Space) y + a)
  refine ⟨_,(s b).2.1 hb,?_,?_,fun y h => ?_⟩
  --> ⊢ 0 < ∫ (y : Space), ↑b (t • (LinearIsometryEquiv.refl ℝ Space) y + a) ^ 2
  · rw [(s fun y => b y^2).1]; /-> ⊢ 0 < (∫ (y : Space), ↑b y ^ 2) / t ^ 3 -/ positivity
  --> ⊢ ∫ (y : Space), gradSq (fun y => ↑b (t • (LinearIsometryEquiv.refl ℝ Space) y + a)) y ≤ ε * ∫ (y : Space), ↑b (t • (LinearIsometryEquiv.refl ℝ Space) y + a) ^ 2
  · simp only [(s b).2.2,integral_const_mul]; rw [(s fun y => b y^2).1,(s _).1,← mul_div_assoc,← mul_div_assoc]; /-> ⊢ (t ^ 2 * ∫ (y : Space), gradSq (↑b) y) / t ^ 3 ≤ (ε * ∫ (y : Space), ↑b y ^ 2) / t ^ 3 -/ gcongr
  --> y : Space;  h : ↑b (t • (LinearIsometryEquiv.refl ℝ Space) y + a) ≠ 0
  · have h : ‖t•y+a‖≤R := k _ h
    have := norm_sub_le (t•y+a) (t•y); rw [add_sub_cancel_left,norm_smul,norm_of_nonneg t0.le] at this; /-> this : ‖a‖ ≤ ‖t • y + a‖ + t * ‖y‖ -/ nlinarith
lemma coul_succ {N} (nu) (x : Config (N+1)) : coulomb nu x=coulomb nu (Fin.tail x)+∑ i : Fin N, 1/‖x i.succ-x 0‖-(nu.map fun n => n.1/‖x 0-n.2‖).sum := by
  simp only [coulomb,← filter_gt_eq_Iio,sum_filter,Fin.sum_univ_succ,Fin.tail]; simp [sum_add_distrib]; /-> ⊢ -… + ((∑ x_1, ‖x x_1.succ - x 0‖⁻¹ + ∑ x_1, ∑ x_2, if x_2 < x_1 then ‖x x_1.succ - x x_2.succ‖⁻¹ else 0) - ∑ x_1, (List.map (fun n => n.1 / ‖x x_1.succ - n.2‖) nu).sum) = (∑ x_1, ∑ x_2, if x_2 < x_1 then ‖x x_1.succ - x x_2.succ‖⁻¹ else 0) - ∑ x_1, (List.map (fun n => n.1 / ‖x x_1.succ - n.2‖) nu).sum + ∑ x_1, ‖x x_1.succ - x 0‖⁻¹ - (List.map (fun n => n.1 / ‖x 0 - n.2‖) nu).sum -/ ring
lemma int_ten {N} (f : Space → ℝ) (g : Config N → ℝ) : ∫ x : Config (N+1), f (x 0)*g (Fin.tail x)=(∫ y, f y)*∫ z, g z := by
  rw [← integral_prod_mul]; exact (volume_preserving_piFinSuccAbove (fun _ => Space) 0).integral_comp' fun p => f p.1*g p.2
theorem hvz : (molecule 15 8 nuclei).groundEnergy ≤ (molecule 14 7 nuclei).groundEnergy := by
  rw [(regular_molecule ..).le_groundEnergy_iff_states]; rintro ψ ⟨s,c,hP,hn⟩
  --> ψ : (Fin 14 → Space) → ℝ;  s : ContDiff ℝ (↑⊤) ψ;  c : HasCompactSupport ψ
  --> hP : (molecule 14 7 nuclei).Allowed ψ;  hn : ∫ (x : Fin 14 → Space), ψ x ^ 2 = 1
  --> ⊢ (molecule 15 8 nuclei).groundEnergy ≤ (molecule 14 7 nuclei).energy ψ
  have h : Test ψ := ⟨s,c⟩
  suffices ∀ ε>0, (molecule 15 8 nuclei).groundEnergy ≤ (molecule 14 7 nuclei).energy ψ+15*ε from le_of_forall_pos_le_add fun ε h => by linarith [this (ε/15) (by positivity)]
  intro ε he; have ie := one_div_pos.2 he
  --> ε : ℝ;  he : ε > 0;  ie : 0 < 1 / ε
  obtain ⟨R,r,k⟩ := supp_b h
  --> R : ℝ;  r : R > 0;  k : ∀ (x : Fin 14 → Space), ψ x ≠ 0 → ‖x‖ ≤ R
  obtain ⟨χ,hχ,p,gr,far⟩ := farbump (R+1+1/ε) he
  --> χ : Space → ℝ;  hχ : Test χ;  p : 0 < ∫ (y : Space), χ y ^ 2
  --> gr : ∫ (y : Space), gradSq χ y ≤ ε * ∫ (y : Space), χ y ^ 2
  --> far : ∀ (y : Space), χ y ≠ 0 → R + 1 + 1 / ε ≤ ‖y‖
  obtain ⟨R',r',k'⟩ := supp_b hχ
  --> R' : ℝ;  r' : R' > 0;  k' : ∀ (x : Space), χ x ≠ 0 → ‖x‖ ≤ R'
  let f (x : Config 15) := χ (x 0)*ψ (Fin.tail x)
  have b (x) (n : f x≠0) (i : Fin 14) : ‖x i.succ‖≤R := (norm_le_pi_norm (Fin.tail x) i).trans (k _ (right_ne_zero_of_mul n))
  have hf : Test f := ⟨(hχ.smooth.comp (contDiff_apply _ _ _)).mul (s.comp (contDiff_pi.2 fun _ => contDiff_apply _ _ _)), .of_support_subset_isCompact (isCompact_closedBall 0 (R+R')) fun x n => by
    --> x : Config 15;  n : x ∈ Function.support f  ⊢ x ∈ Metric.closedBall 0 (R + R')
    rw [mem_closedBall_zero_iff,pi_norm_le_iff_of_nonneg (by positivity)]; /-> ⊢ ∀ (i : Fin 15), ‖x i‖ ≤ R + R' -/ exact Fin.cases (by linarith [k' _ (left_ne_zero_of_mul n)]) fun i => by linarith [b x n i]⟩
  have G := glue nuclei hf R (fun x n => ⟨by linarith [far _ (left_ne_zero_of_mul n)], Fin.cases (by simp) fun i _ => b x n i⟩) fun a b ha hb n e x => by
    --> a b : Fin 15;  ha : a ≠ 0;  hb : b ≠ 0;  n : a ≠ b;  e : ↑a < 8 ↔ ↑b < 8;  x : Fin 15 → Space
    --> ⊢ f (x ∘ ⇑(Equiv.swap a b)) = -f x
    obtain ⟨a,rfl⟩ := Fin.exists_succ_eq.2 ha; obtain ⟨b,rfl⟩ := Fin.exists_succ_eq.2 hb
    --> a : Fin 14;  ha : a.succ ≠ 0;  b : Fin 14;  hb : b.succ ≠ 0;  n : a.succ ≠ b.succ
    --> e : ↑a.succ < 8 ↔ ↑b.succ < 8  ⊢ f (x ∘ ⇑(Equiv.swap a.succ b.succ)) = -f x
    simp only [f,← mul_neg,← hP a b (by simpa using n) (by simp only [Fin.val_succ] at e; omega)]; refine congrArg₂ _ (congrArg χ ?_) (congrArg ψ ?_)
    --> ⊢ (x ∘ ⇑(Equiv.swap a.succ b.succ)) 0 = x 0
    · exact congrArg x (Equiv.swap_apply_of_ne_of_ne ha.symm hb.symm)
    --> ⊢ Fin.tail (x ∘ ⇑(Equiv.swap a.succ b.succ)) = Fin.tail x ∘ ⇑(Equiv.swap a b)
    · funext i; /-> i : Fin 14  ⊢ Fin.tail (x ∘ ⇑(Equiv.swap a.succ b.succ)) i = (Fin.tail x ∘ ⇑(Equiv.swap a b)) i -/ exact congrArg x ((Fin.succ_injective _).swap_apply ..)
  --> G : (molecule 15 8 nuclei).groundEnergy * ∫ (x : Config 15), f x ^ 2 ≤ (molecule 15 8 nuclei).energy f
  have D (v x) : pd v f x=pd (v 0) χ (x 0)*ψ (Fin.tail x)+χ (x 0)*pd (Fin.tail v) ψ (Fin.tail x) :=
    pd_of_line (hf.differentiable x) ((HasDerivAt.mul ((hχ.differentiable (x 0)).hasFDerivAt.hasLineDerivAt (v 0)) ((h.differentiable (Fin.tail x)).hasFDerivAt.hasLineDerivAt (Fin.tail v))).congr_deriv (by simp [pd]))
  have g0 (x) : gradSqOf 0 f x=gradSq χ (x 0)*ψ (Fin.tail x)^2 := by
    simp only [gradSqOf,gradSq,D,sum_mul,show ∀ k, Fin.tail (unitOf (0:Fin 15) k)=0 from fun k => funext fun i => by simp [Fin.tail,unitOf]]; /-> ⊢ ∑ x_1, (pd (unitOf 0 x_1 0) χ (x 0) * ψ (Fin.tail x) + χ (x 0) * pd 0 ψ (Fin.tail x)) ^ 2 = ∑ i, pd (unit i) χ (x 0) ^ 2 * ψ (Fin.tail x) ^ 2 -/ simp [pd,unitOf,mul_pow]
  have g1 (i : Fin 14) (x) : gradSqOf i.succ f x=χ (x 0)^2*gradSqOf i ψ (Fin.tail x) := by
    simp only [gradSqOf,D,mul_sum,show ∀ k, Fin.tail (unitOf i.succ k)=unitOf i k from fun k => funext fun i => by simp [Fin.tail,unitOf,Pi.single_apply]]; /-> ⊢ ∑ x_1, (pd (unitOf i.succ x_1 0) χ (x 0) * ψ (Fin.tail x) + χ (x 0) * pd (unitOf i x_1) ψ (Fin.tail x)) ^ 2 = ∑ i_1, χ (x 0) ^ 2 * pd (unitOf i i_1) ψ (Fin.tail x) ^ 2 -/ simp [pd,unitOf,mul_pow]
  have V : ∫ x, (molecule 15 8 nuclei).potential x*f x^2 ≤ ∫ x : Config 15, χ (x 0)^2*(((molecule 14 7 nuclei).potential (Fin.tail x)+14*ε)*ψ (Fin.tail x)^2) := by
    refine integral_mono (by fun_prop) ((volume_preserving_piFinSuccAbove (fun _ : Fin 15 => Space) 0).integrable_comp_of_integrable (Integrable.mul_prod (f := fun y => χ y^2) (g := fun z => ((molecule 14 7 nuclei).potential z+14*ε)*ψ z^2) (by fun_prop) (by fun_prop))) fun x => ?_
    --> x : Fin 15 → Space
    --> ⊢ (molecule 15 8 nuclei).potential x * f x ^ 2 ≤ χ (x 0) ^ 2 * (((molecule 14 7 nuclei).potential (Fin.tail x) + 14 * ε) * ψ (Fin.tail x) ^ 2)
    dsimp only; rw [mul_left_comm,← mul_pow]; change _≤_*f x^2
    --> ⊢ … ≤ … * f x ^ 2
    by_cases n : f x=0; /-> n : f x = 0 -/ simp [n]
    --> n : ¬f x = 0
    gcongr ?_*_; simp only [molecule]; rw [coul_succ]
    --> ⊢ coulomb nuclei (Fin.tail x) + ∑ i, 1 / ‖x i.succ - x 0‖ - (List.map (fun n => n.1 / ‖x 0 - n.2‖) nuclei).sum + nuclearRepulsion nuclei ≤ coulomb nuclei (Fin.tail x) + nuclearRepulsion nuclei + 14 * ε
    have a := sum_le_card_nsmul univ (fun i : Fin 14 => 1/‖x i.succ-x 0‖) ε fun i _ => by
      --> i : Fin 14;  x✝ : i ∈ univ  ⊢ 1 / ‖x i.succ - x 0‖ ≤ ε
      rw [← one_div_one_div ε,norm_sub_rev]; /-> ⊢ 1 / ‖x 0 - x i.succ‖ ≤ 1 / (1 / ε) -/ exact one_div_le_one_div_of_le ie (by linarith [norm_sub_norm_le (x 0) (x i.succ),b x n i,far _ (left_ne_zero_of_mul n)])
    --> a : ∑ i, 1 / ‖x i.succ - x 0‖ ≤ #univ • ε
    have : 0≤(nuclei.map fun n => n.1/‖x 0-n.2‖).sum := by simp only [nuclei,List.map,List.sum_cons,List.sum_nil]; /-> ⊢ 0 ≤ 3 / ‖x 0 - !₂[0, 0, -6.225]‖ + (1 / ‖x 0 - !₂[0, 0, -2.489]‖ + (11 / ‖x 0 - !₂[0, 0, 1.924]‖ + 0)) -/ positivity
    simp only [card_univ,Fintype.card_fin,nsmul_eq_mul,Nat.cast_ofNat] at a; /-> a : ∑ i, 1 / ‖x i.succ - x 0‖ ≤ 14 * ε -/ linarith
  rw [int_ten (χ ·^2) fun z => ((molecule 14 7 nuclei).potential z+14*ε)*ψ z^2] at V
  --> V : … ≤ (∫ (y : Space), χ y ^ 2) * ∫ (z : Config 14), ((molecule 14 7 nuclei).potential z + 14 * ε) * ψ z ^ 2
  simp only [add_mul] at V; rw [integral_add (by fun_prop) (by fun_prop),integral_const_mul,hn] at V
  --> V : … ≤ (∫ (y : Space), χ y ^ 2) * ((∫ (a : Config 14), (molecule 14 7 nuclei).potential a * ψ a ^ 2) + 14 * ε * 1)
  rw [energy_eq (by fun_prop) hf.trial,Fin.sum_univ_succ,show ∫ x, f x^2=∫ y, χ y^2 by simp only [f,mul_pow]; rw [int_ten (χ ·^2) (ψ ·^2),hn,mul_one]] at G
  --> G : (molecule 15 8 nuclei).groundEnergy * ∫ (y : Space), χ y ^ 2 ≤ (∫ (x : Config 15), gradSqOf 0 f x) / (2 * (molecule 15 8 nuclei).mass 0) + ∑ i, (∫ (x : Config 15), gradSqOf i.succ f x) / (2 * (molecule 15 8 nuclei).mass i.succ) + ∫ (x : Fin 15 → Space), (molecule 15 8 nuclei).potential x * f x ^ 2
  rw [energy_eq (by fun_prop) h.trial]
  --> ⊢ (molecule 15 8 nuclei).groundEnergy ≤ (∑ i, (∫ (x : Config 14), gradSqOf i ψ x) / (2 * (molecule 14 7 nuclei).mass i) + ∫ (x : Fin 14 → Space), (molecule 14 7 nuclei).potential x * ψ x ^ 2) + 15 * ε
  simp only [g0,g1,int_ten _ (ψ ·^2),int_ten (χ ·^2),hn,show ∀ N u i, (molecule N u nuclei).mass i=1 from fun _ _ _ => rfl,← sum_div,← mul_sum] at G ⊢
  --> G : … ≤ (∫ (y : Space), gradSq χ y) * 1 / (2 * 1) + ((∫ (y : Space), χ y ^ 2) * ∑ i, ∫ (z : Config 14), gradSqOf i ψ z) / (2 * 1) + …
  --> ⊢ (molecule 15 8 nuclei).groundEnergy ≤ ((∑ i, ∫ (x : Config 14), gradSqOf i ψ x) / (2 * 1) + …) + 15 * ε
  exact le_of_mul_le_mul_right (by linarith [mul_pos he p]) p
end
end

-- Module Up
def Up.Facts : Prop :=
  (∀ «p» : ℕ, «p» < (Numerics.«uN») → ((0 : ℝ) < (Numerics.«ua» «p»))) ∧
  (∀ «p» : ℕ, «p» < (Numerics.«uN») → (∀ «q» : ℕ, «q» < (Numerics.«uN») → ((((Numerics.«u1» (Numerics.«upi» «p» «q»)) = «p») ∧ ((Numerics.«u2» (Numerics.«upi» «p» «q»)) = «q»)) ∨ (((Numerics.«u1» (Numerics.«upi» «p» «q»)) = «q») ∧ ((Numerics.«u2» (Numerics.«upi» «p» «q»)) = «p»))))) ∧
  (∀ «i» : ℕ, «i» < Numerics.«uM» → ((0 : ℝ) < (Numerics.«uW» «i» «i»))) ∧
  ((0 : ℝ) < Numerics.«unn») ∧
  True
section
noncomputable section
namespace UB
open Finset Real QM Numerics
open QM.CI (ann cre dot dot_cre ann_cre ann_ann cre_cre dot_comm)
abbrev V := QM.CI.Vec
structure Osc (n : ℕ) where
  c : ℕ → Module.End ℝ V
  d : ℕ → Module.End ℝ V
  car : ∀ a b v, d a (c b v)=(if a=b then v else 0)-c b (d a v)
  adj : ∀ a<n, ∀ u v, dot (2*uM) (c a u) v=dot (2*uM) u (d a v)
abbrev dd := dot (2*uM)
namespace Osc
variable {n : ℕ} (o : Osc n)
def W (h : ℕ → V) : V := ∑ a ∈ range n, o.c a (h a)
lemma dW {a} (ha : a<n) (h) : o.d a (o.W h)=h a-o.W fun b => o.d a (h b) := by simp [W,o.car,ha]
lemma W0 : o.W (fun _ => 0)=0 := by simp [W]
lemma Wn (h : ℕ → V) : o.W (fun a => -h a)=-o.W h := by simp [W]
lemma Wl (h v) : dd (o.W h) v=∑ a ∈ range n, dd (h a) (o.d a v) := by
  simp only [W,map_sum,LinearMap.sum_apply]; /-> ⊢ ∑ d ∈ range n, (dd ((o.c d) (h d))) v = ∑ a ∈ range n, (dd (h a)) ((o.d a) v) -/ exact sum_congr rfl fun a h => o.adj a (mem_range.1 h) ..
lemma d1 {a} (ha : a<n) {h : ℕ → V} (z : ∀ b, o.d a (h b)=0) : o.d a (o.W h)=h a := by simp [o.dW ha,z,W0]
lemma d2 {a} (ha : a<n) {h : ℕ → ℕ → V} (z : ∀ b c, o.d a (h b c)=0) (s : ∀ b, h b a=-h a b) : o.d a (o.W fun b => o.W (h b))=(2:ℝ)•o.W (h a) := by
  rw [o.dW ha]; simp only [fun b => o.d1 ha (z b),s,Wn]; /-> ⊢ o.W (h a) - -o.W (h a) = 2 • o.W (h a) -/ module
lemma pass (A : Module.End ℝ V) (k : ∀ a v, A (o.c a v)=-o.c a (A v)) (h) : A (o.W h)=-o.W fun a => A (h a) := by simp [W,k]
lemma WW (h) {k : ℕ → V} (z : ∀ a<n, ∀ b, o.d a (k b)=0) : dd (o.W h) (o.W k)=∑ a ∈ range n, dd (h a) (k a) := by
  rw [Wl]; /-> ⊢ ∑ a ∈ range n, (dd (h a)) ((o.d a) (o.W k)) = ∑ a ∈ range n, (dd (h a)) (k a) -/ exact sum_congr rfl fun a h => by rw [o.d1 (mem_range.1 h) (z a (mem_range.1 h))]
lemma WW2 (h) {k : ℕ → ℕ → V} (z : ∀ a<n, ∀ b c, o.d a (k b c)=0) (s : ∀ a b, k b a=-k a b) : dd (o.W h) (o.W fun b => o.W (k b))=2*∑ a ∈ range n, dd (h a) (o.W (k a)) := by
  rw [Wl,mul_sum]; /-> ⊢ ∑ a ∈ range n, (dd (h a)) ((o.d a) (o.W fun b => o.W (k b))) = ∑ i ∈ range n, 2 * (dd (h i)) (o.W (k i)) -/ exact sum_congr rfl fun a h => by rw [o.d2 (mem_range.1 h) (z a (mem_range.1 h)) (s a),map_smul]; /-> a : ℕ;  h : a ∈ range n  ⊢ 2 • (dd (h✝ a)) (o.W (k a)) = 2 * (dd (h✝ a)) (o.W (k a)) -/ rfl
end Osc
lemma cre_ann (p q) (v : V) : cre p (ann q v)=(if p=q then v else 0)-ann q (cre p v) := by rw [ann_cre]; /-> ⊢ (cre p) ((ann q) v) = (if p = q then v else 0) - ((if q = p then v else 0) - (cre p) ((ann q) v)) -/ simp [eq_comm]
lemma dot_ann {i} (h : i<14) (u v) : dd (ann i u) v=dd u (cre i v) := by rw [dot_comm,← dot_cre (by unfold uM; omega),dot_comm]
def H : Osc 14 := ⟨ann,cre,cre_ann,fun _ h => dot_ann h⟩
def P : Osc (2*uV) := ⟨fun a => cre (14+a),fun a => ann (14+a),fun a b v => by simp [ann_cre],fun a h => dot_cre (by unfold uM; /-> ⊢ 14 + a < 2 * (7 + uV) -/ omega)⟩
def vac : V := CI.basis (range 14)
lemma cv {i} (h : i<14) : cre i vac=0 := by simp [vac,CI.cre_basis,h]
lemma av (a) : ann (14+a) vac=0 := by simp [vac,CI.ann_basis]
lemma vv : dd vac vac=1 := by rw [vac,CI.dot_basis (range_mono (by unfold uM; omega))]; /-> ⊢ CI.basis (range 14) (range 14) = 1 -/ simp [CI.basis]
def hh (a b : ℕ) : V := H.W fun i => H.W fun j => uT a b i j•vac
def uu : V := vac+P.W fun a => P.W (hh a)
lemma hs (a b) : hh b a=-hh a b := by simp only [hh,← Osc.Wn,← neg_smul]; congr! 5; unfold uT; /-> ⊢ ut0 b a x✝¹ x✝ - ut0 a b x✝¹ x✝ - ut0 b a x✝ x✝¹ + ut0 a b x✝ x✝¹ = -(ut0 a b x✝¹ x✝ - ut0 b a x✝¹ x✝ - ut0 a b x✝ x✝¹ + ut0 b a x✝ x✝¹) -/ ring
lemma ts (a b i j) : uT a b j i•vac=-(uT a b i j•vac) := by rw [← neg_smul]; congr 1; unfold uT; /-> ⊢ ut0 a b j i - ut0 b a j i - ut0 a b i j + ut0 b a i j = -(ut0 a b i j - ut0 b a i j - ut0 a b j i + ut0 b a j i) -/ ring
lemma hz {i} (h : i<14) (t : ℝ) : H.d i (t•vac)=0 := by rw [map_smul]; /-> ⊢ t • (H.d i) vac = 0 -/ exact smul_eq_zero_of_right _ (cv h)
def Fr (v : V) := ∀ a, ann (14+a) v=0
lemma ac {i} (h : i<14) (a) (v : V) : ann (14+a) (cre i v)=-cre i (ann (14+a) v) := by rw [ann_cre,if_neg (by omega),zero_sub]
lemma Fr.a {v} (f : Fr v) (i) : Fr (ann i v) := fun a => by rw [ann_ann,f]; /-> ⊢ -(ann i) 0 = 0 -/ simp
lemma Fr.c {v} (f : Fr v) {i} (h : i<14) : Fr (cre i v) := fun a => by rw [ac h,f]; /-> ⊢ -(cre i) 0 = 0 -/ simp
lemma fh (a b) : Fr (hh a b) := fun c => by simp [hh,H.pass (ann (14+c)) (fun _ => ann_ann _ _),av,Osc.W0]
lemma ch {i} (h : i<14) (a b) : cre i (hh a b)=(2:ℝ)•H.W fun j => uT a b i j•vac := H.d2 h (fun _ _ => hz h _) (ts _ _ _)
lemma cch {i j} (h : i<14) (k : j<14) (a b) : cre j (cre i (hh a b))=(2:ℝ)•uT a b i j•vac := by rw [ch h,map_smul]; congr 1; /-> ⊢ (cre j) (H.W fun j => uT a b i j • vac) = uT a b i j • vac -/ exact H.d1 k fun _ => hz k _
lemma HH (x y : ℕ → ℝ) : dd (H.W fun j => x j•vac) (H.W fun j => y j•vac)=∑ j ∈ range 14, x j*y j := by
  rw [H.WW _ fun _ h _ => hz h _]; /-> ⊢ ∑ a ∈ range 14, (dd (x a • vac)) (y a • vac) = ∑ j ∈ range 14, x j * y j -/ simp [vv,mul_comm (y _)]
lemma hhh (a b c d) : dd (hh a b) (hh c d)=2*uD a b c d := by rw [hh,hh,H.WW2 _ (fun _ h _ _ => hz h _) (ts _ _)]; /-> ⊢ 2 * ∑ a_1 ∈ range 14, (dd (H.W fun j => uT a b a_1 j • vac)) (H.W fun x => uT c d a_1 x • vac) = 2 * uD a b c d -/ simp only [HH,uD]
lemma chh {i j} (h : i<14) (k : j<14) (a c) : ∑ b ∈ range (2*uV), dd (cre i (hh a b)) (cre j (hh c b))=4*uX a i c j := by
  simp only [ch h,ch k,map_smul,LinearMap.smul_apply,smul_eq_mul,HH,← mul_sum,uX]; /-> ⊢ 2 * (2 * ∑ i_1 ∈ range (2 * uV), ∑ j_1 ∈ range 14, uT a i_1 i j_1 * uT c i_1 j j_1) = 4 * ∑ i_1 ∈ range (2 * uV), ∑ j_1 ∈ range 14, uT a i_1 i j_1 * uT c i_1 j j_1 -/ ring
lemma WF (h) {v} (f : Fr v) : dd (P.W h) v=0 := by rw [P.Wl]; /-> ⊢ ∑ a ∈ range (2 * uV), (dd (h a)) ((P.d a) v) = 0 -/ exact sum_eq_zero fun a _ => by rw [show P.d a v=0 from f a,map_zero]
lemma FW (h) {v} (f : Fr v) : dd v (P.W h)=0 := by rw [dot_comm,WF h f]
lemma W12 {h : ℕ → V} (k : ℕ → ℕ → V) (f : ∀ a, Fr (h a)) : dd (P.W fun a => P.W (k a)) (P.W h)=0 := by rw [P.WW _ fun a _ b => f b a]; /-> ⊢ ∑ a ∈ range (2 * uV), (dd (P.W (k a))) (h a) = 0 -/ exact sum_eq_zero fun a _ => WF _ (f a)
lemma W22 (h : ℕ → ℕ → V) {k : ℕ → ℕ → V} (f : ∀ a b, Fr (k a b)) (s : ∀ a b, k b a=-k a b) : dd (P.W fun a => P.W (h a)) (P.W fun a => P.W (k a))=2*∑ a ∈ range (2*uV), ∑ b ∈ range (2*uV), dd (h a b) (k a b) := by
  rw [P.WW2 _ (fun a _ b c => f b c a) s]; congr 1; /-> ⊢ ∑ a ∈ range (2 * uV), (dd (P.W (h a))) (P.W (k a)) = … -/ exact sum_congr rfl fun a _ => P.WW _ fun c _ b => f a b c
lemma cW (i h) : cre i (P.W h)=-P.W fun a => cre i (h a) := P.pass _ (fun _ => cre_cre _ _) h
lemma aW {i} (k : i<14) (h) : ann i (P.W h)=-P.W fun a => ann i (h a) := P.pass _ (fun a v => by change ann i (cre (14+a) v)=_; rw [ann_cre,if_neg (by omega),zero_sub]; rfl) h
lemma au {a} (h : a<2*uV) : ann (14+a) uu=(2:ℝ)•P.W (hh a) := by rw [uu,map_add,av,zero_add]; /-> ⊢ (ann (14 + a)) (P.W fun a => P.W (hh a)) = 2 • P.W (hh a) -/ exact P.d2 h (fun b c => fh b c a) (hs a)
lemma aau {a b} (h : a<2*uV) (k : b<2*uV) : ann (14+b) (ann (14+a) uu)=(2:ℝ)•hh a b := by rw [au h,map_smul]; congr 1; /-> ⊢ (ann (14 + b)) (P.W (hh a)) = hh a b -/ exact P.d1 k fun c => fh a c b
lemma nn : dd uu uu=unn := by
  simp only [uu,map_add,LinearMap.add_apply,vv,WF _ av,FW _ av,W22 _ fh hs,hhh,← mul_sum,unn]; /-> ⊢ 1 + 0 + (0 + 2 * (2 * ∑ i ∈ range (2 * uV), ∑ i_1 ∈ range (2 * uV), uD i i_1 i i_1)) = 1 + 4 * ∑ a ∈ range (2 * uV), ∑ b ∈ range (2 * uV), uD a b a b -/ ring
lemma aa {i j} (h : i<14) (k : j<14) (u v) : dd (ann i u) (ann j v)=kd i j*dd u v-dd (cre j u) (cre i v) := by
  rw [dot_ann h,cre_ann,dot_cre (by unfold uM; omega),kd]; /-> ⊢ (dd u) ((if i = j then v else 0) - (ann j) ((cre i) v)) = ↑(if i = j then 1 else 0) * (dd u) v - ((dot (2 * uM)) u) ((ann j) ((cre i) v)) -/ split_ifs <;> simp
lemma cu {i} (h : i<14) : cre i uu=P.W fun a => P.W fun b => cre i (hh a b) := by simp only [uu,map_add,cv h,cW,Osc.Wn,neg_neg,zero_add]
lemma oo {i j} (h : i<14) (k : j<14) : dd (cre i uu) (cre j uu)=uoo i j := by
  rw [cu h,cu k,W22 _ (fun a b => (fh a b).c k) fun a b => by rw [hs,map_neg]]; simp only [chh h k,← mul_sum,uoo]; /-> ⊢ 2 * (4 * ∑ i_1 ∈ range (2 * uV), uX i_1 i i_1 j) = 8 * ∑ i_1 ∈ range (2 * uV), uX i_1 i i_1 j -/ ring
lemma pp {a c} (h : a<2*uV) (k : c<2*uV) : dd (ann (14+a) uu) (ann (14+c) uu)=uvv a c := by
  simp only [au h,au k,map_smul,LinearMap.smul_apply,smul_eq_mul]; rw [P.WW _ fun _ _ _ => fh _ _ _]; simp only [hhh,← mul_sum,uvv]; /-> ⊢ 2 * (2 * (2 * ∑ i ∈ range (2 * uV), uD a i c i)) = 8 * ∑ i ∈ range (2 * uV), uD a i c i -/ ring
lemma vo {a c i j} (h : a<2*uV) (k : c<2*uV) (hi : i<14) (hj : j<14) : dd (ann i (ann (14+a) uu)) (ann j (ann (14+c) uu))=uvo a i c j := by
  rw [aa hi hj,pp h k]; simp only [au h,au k,map_smul,LinearMap.smul_apply,smul_eq_mul,cW,map_neg,LinearMap.neg_apply]
  --> ⊢ kd i j * uvv a c - 2 * -(2 * -(dd (P.W fun a_1 => (cre j) (hh a a_1))) (P.W fun a => (cre i) (hh c a))) = uvo a i c j
  rw [P.WW _ fun _ _ _ => (fh _ _).c hi _,chh hj hi,uvo]; /-> ⊢ kd i j * uvv a c - 2 * -(2 * -(4 * uX a j c i)) = kd i j * uvv a c - 16 * uX a j c i -/ ring
lemma o4 {p r q s} (hp : p<14) (hr : r<14) (hq : q<14) (h : s<14) : dd (ann r (ann p uu)) (ann s (ann q uu))=uo4 p r q s := by
  have e (p q v) : cre p (ann q v)=kd q p•v-ann q (cre p v) := by rw [cre_ann]; /-> ⊢ (if p = q then v else 0) - (ann q) ((cre p) v) = kd q p • v - (ann q) ((cre p) v) -/ simp [kd,eq_comm]
  have f (p q) : kd p q=kd q p := by simp [kd,eq_comm]
  have g : dd (cre q (cre s uu)) (cre p (cre r uu))=8*∑ a ∈ range (2*uV), ∑ b ∈ range (2*uV), uT a b s q*uT a b r p := by
    simp only [cu h,cu hr,cW,Osc.Wn,neg_neg]; rw [W22 _ (fun a b => ((fh a b).c hr).c hp) fun a b => by rw [hs,map_neg,map_neg]]
    --> ⊢ 2 * ∑ a ∈ range (2 * uV), ∑ b ∈ range (2 * uV), (dd ((cre q) ((cre s) (hh a b)))) ((cre p) ((cre r) (hh a b))) = …
    simp only [cch h hq,cch hr hp,map_smul,LinearMap.smul_apply,smul_eq_mul,vv,mul_sum]; /-> ⊢ ∑ x ∈ range (2 * uV), ∑ i ∈ range (2 * uV), 2 * (2 * (uT x i r p * (2 * (uT x i s q * 1)))) = ∑ x ∈ range (2 * uV), ∑ i ∈ range (2 * uV), 8 * (uT x i s q * uT x i r p) -/ exact sum_congr rfl fun _ _ => sum_congr rfl fun _ _ => by ring
  rw [aa hr h]; simp only [e,map_sub,LinearMap.sub_apply,map_smul,LinearMap.smul_apply,smul_eq_mul,aa hp hq]
  --> ⊢ kd r s * (kd p q * (dd uu) uu - (dd ((cre q) uu)) ((cre p) uu)) - (kd q r * (kd p s * (dd uu) uu - (dd ((ann p) ((cre s) uu))) uu) - (kd p s * (dd uu) ((ann q) ((cre r) uu)) - (kd p q * (dd ((cre s) uu)) ((cre r) uu) - (dd ((cre q) ((cre s) uu))) ((cre p) ((cre r) uu))))) = uo4 p r q s
  rw [dot_ann hp,← dot_cre (p := q) (by unfold uM; omega),g,nn,oo hq hp,oo hq hr,oo h hp,oo h hr,uo4,f q r]; /-> ⊢ kd r s * (kd p q * unn - uoo q p) - (kd r q * (kd p s * unn - uoo s p) - (kd p s * uoo q r - (kd p q * uoo s r - 8 * ∑ a ∈ range (2 * uV), ∑ b ∈ range (2 * uV), uT a b s q * uT a b r p))) = (kd p q * kd r s - kd p s * kd r q) * unn - kd p q * uoo s r - kd r s * uoo q p + kd p s * uoo q r + kd r q * uoo s p + 8 * ∑ a ∈ range (2 * uV), ∑ b ∈ range (2 * uV), uT a b s q * uT a b r p -/ ring
lemma oovv {a b i j} (h : a<2*uV) (k : b<2*uV) (hi : i<14) (hj : j<14) : dd (ann j (ann i uu)) (ann (14+b) (ann (14+a) uu))=4*uT a b j i := by
  rw [aau h k,dot_ann hj,dot_ann hi]; simp only [map_smul,cch hj hi,uu,map_add,LinearMap.add_apply,vv,WF _ av,smul_eq_mul]; /-> ⊢ 2 * (2 * (uT a b j i * (1 + 0))) = 4 * uT a b j i -/ ring
lemma ooo {a i j k} (h : a<2*uV) (hi : i<14) (hj : j<14) (hk : k<14) : dd (ann j (ann i uu)) (ann k (ann (14+a) uu))=0 := by
  rw [au h]; simp only [uu,map_add,map_smul,aW hi,aW hj,aW hk,Osc.Wn,neg_neg,map_neg,LinearMap.add_apply]
  --> ⊢ 2 • -((dd ((ann j) ((ann i) vac))) (P.W fun a_1 => (ann k) (hh a a_1)) + (dd (P.W fun a => P.W fun a_1 => (ann j) ((ann i) (hh a a_1)))) (P.W fun a_1 => (ann k) (hh a a_1))) = 0
  rw [FW _ ((Fr.a av _).a _),W12 _ fun _ => (fh _ _).a _]; /-> ⊢ 2 • -(0 + 0) = 0 -/ simp
lemma vvv {a b c k} (h : a<2*uV) (hb : b<2*uV) (hc : c<2*uV) (hk : k<14) : dd (ann (14+b) (ann (14+c) uu)) (ann k (ann (14+a) uu))=0 := by
  rw [aau hc hb,au h]; /-> ⊢ (dd (2 • hh c b)) ((ann k) (2 • P.W (hh a))) = 0 -/ simp [aW hk,FW _ (fh _ _)]
lemma cs {p} (h : p<2*uM) : p<14 ∨ ∃ a<2*uV, p=14+a := (lt_or_ge p 14).imp id fun k => ⟨p-14,by unfold uM at h; omega,by omega⟩
lemma nl (a) : ¬14+a<14 := by omega
lemma g1 {p q} (hp : p<2*uM) (hq : q<2*uM) : dd (ann p uu) (ann q uu)=uG1 p q := by
  have z {a i} (h : a<2*uV) (hi : i<14) : dd (ann i uu) (ann (14+a) uu)=0 := by
    rw [au h]; simp only [uu,map_add,map_smul,aW hi,Osc.Wn,neg_neg,LinearMap.add_apply]; rw [FW _ (Fr.a av _),W12 _ (fh _)]; /-> ⊢ 2 • (0 + 0) = 0 -/ simp
  rcases cs hp with h|⟨a,h,rfl⟩ <;> rcases cs hq with k|⟨b,k,rfl⟩ <;> simp only [uG1,h,k,nl,if_true,if_false,Nat.add_sub_cancel_left]
  --> h : p < 14;  k : q < 14  ⊢ (dd ((ann p) uu)) ((ann q) uu) = kd p q * unn - uoo q p
  exacts [by rw [aa h k,nn,oo k h],z k h,(dot_comm ..).trans (z h k),pp h k]
lemma g3 {a i q s} (ha : a<2*uV) (hi : i<14) (hq : q<2*uM) (hs : s<2*uM) : dd (ann i (ann (14+a) uu)) (ann s (ann q uu))=uG3 a i q s := by
  rcases cs hq with h|⟨c,h,rfl⟩ <;> rcases cs hs with k|⟨b,k,rfl⟩ <;> simp only [uG3,h,k,nl,if_true,if_false,Nat.add_sub_cancel_left]
  --> h : q < 14;  k : s < 14  ⊢ (dd ((ann i) ((ann (14 + a)) uu))) ((ann s) ((ann q) uu)) = 0
  exacts [(dot_comm ..).trans (ooo ha h k hi),by rw [ann_ann _ q,map_neg,vo ha k hi h],vo ha h hi k,(dot_comm ..).trans (vvv ha k h hi)]
lemma g2 {p r q s} (hp : p<2*uM) (hr : r<2*uM) (hq : q<2*uM) (hs : s<2*uM) : dd (ann r (ann p uu)) (ann s (ann q uu))=uG2 p r q s := by
  rcases cs hp with x|⟨c,x,rfl⟩ <;> rcases cs hr with y|⟨d,y,rfl⟩ <;> simp only [uG2,x,y,nl,if_true,if_false,Nat.add_sub_cancel_left]
  --> x : p < 14;  y : r < 14
  --> ⊢ … = if q < 14 then if s < 14 then uo4 p r q s else 0 else if s < 14 then 0 else 4 * uT (q - 14) (s - 14) r p
  · rcases cs hq with h|⟨a,h,rfl⟩ <;> rcases cs hs with k|⟨b,k,rfl⟩ <;> simp only [h,k,nl,if_true,if_false,Nat.add_sub_cancel_left]
    --> h : q < 14;  k : s < 14  ⊢ (dd ((ann r) ((ann p) uu))) ((ann s) ((ann q) uu)) = uo4 p r q s
    exacts [o4 x y h k,by rw [ann_ann _ q,map_neg,ooo k x y h,neg_zero],ooo h x y k,oovv h k x y]
  --> x : p < 14;  d : ℕ;  y : d < 2 * uV;  hr : 14 + d < 2 * uM
  --> ⊢ (dd ((ann (14 + d)) ((ann p) uu))) ((ann s) ((ann q) uu)) = -uG3 d p q s
  · rw [ann_ann _ p,map_neg,LinearMap.neg_apply,g3 y x hq hs]
  --> c : ℕ;  x : c < 2 * uV;  hp : 14 + c < 2 * uM;  y : r < 14
  --> ⊢ (dd ((ann r) ((ann (14 + c)) uu))) ((ann s) ((ann q) uu)) = uG3 c r q s
  · exact g3 x y hq hs
  --> c : ℕ;  x : c < 2 * uV;  hp : 14 + c < 2 * uM;  d : ℕ;  y : d < 2 * uV;  hr : 14 + d < 2 * uM
  --> ⊢ (dd ((ann (14 + d)) ((ann (14 + c)) uu))) ((ann s) ((ann q) uu)) = if q < 14 then if s < 14 then 4 * uT c d s q else 0 else if s < 14 then 0 else 8 * uD c d (q - 14) (s - 14)
  · rcases cs hq with h|⟨a,h,rfl⟩ <;> rcases cs hs with k|⟨b,k,rfl⟩ <;> simp only [h,k,nl,if_true,if_false,Nat.add_sub_cancel_left]
    --> h : q < 14;  k : s < 14
    --> ⊢ (dd ((ann (14 + d)) ((ann (14 + c)) uu))) ((ann s) ((ann q) uu)) = 4 * uT c d s q
    exacts [(dot_comm ..).trans (oovv x y h k),by rw [ann_ann _ q,map_neg,vvv k y x h,neg_zero],vvv h y x k,by simp [aau x y,aau h k,hhh]; /-> a : ℕ;  h : a < 2 * uV;  hq : 14 + a < 2 * uM;  b : ℕ;  k : b < 2 * uV;  hs : 14 + b < 2 * uM  ⊢ 2 * (2 * (2 * uD c d a b)) = 8 * uD c d a b -/ ring]
lemma sec : uu ∈ CI.sector (2*uM) (·%2) 7 7 := by
  have v : vac ∈ CI.sector (2*uM) (·%2) 7 7 := CI.basis_mem ⟨range_mono (by unfold uM; omega),by decide⟩
  refine add_mem v ?_
  --> ⊢ (P.W fun a => P.W (hh a)) ∈ CI.sector (2 * uM) (fun x => x % 2) 7 7
  simp only [hh,Osc.W,map_sum,map_smul,P,H]
  --> ⊢ ∑ a ∈ range (2 * uV), ∑ x ∈ range (2 * uV), ∑ x_1 ∈ range 14, ∑ x_2 ∈ range 14, uT a x x_1 x_2 • (cre (14 + a)) ((cre (14 + x)) ((ann x_1) ((ann x_2) vac))) ∈ …
  refine sum_mem fun a ha => sum_mem fun b hb => sum_mem fun i hi => sum_mem fun j hj => ?_
  --> a : ℕ;  ha : a ∈ range (2 * uV);  b : ℕ;  hb : b ∈ range (2 * uV);  i : ℕ;  hi : i ∈ range 14;  j : ℕ
  --> hj : j ∈ range 14
  --> ⊢ uT a b i j • (cre (14 + a)) ((cre (14 + b)) ((ann i) ((ann j) vac))) ∈ CI.sector (2 * uM) (fun x => x % 2) 7 7
  rw [mem_range] at *
  --> ha : a < 2 * uV;  hb : b < 2 * uV;  hi : i < 14;  hj : j < 14
  have k {a b i j} (ha : a<2*uV) (hb : b<2*uV) (hi : i<14) : ut0 a b i j•cre (14+a) (cre (14+b) (ann i (ann j vac))) ∈ CI.sector (2*uM) (·%2) 7 7 := by
    unfold ut0; split_ifs with e
    --> e : a % 2 = i % 2 ∧ b % 2 = j % 2  ⊢ ut (i / 2) (j / 2) (a / 2) (b / 2) • … ∈ …
    · rw [cre_ann,if_neg (by omega),zero_sub,map_neg]
      --> ⊢ ut (i / 2) (j / 2) (a / 2) (b / 2) • -(cre (14 + a)) ((ann i) ((cre (14 + b)) ((ann j) vac))) ∈ …
      exact Submodule.smul_mem _ _ (neg_mem (CI.excite_mem (CI.excite_mem v (by unfold uM; omega) (by omega)) (by unfold uM; omega) (by omega)))
    --> e : ¬(a % 2 = i % 2 ∧ b % 2 = j % 2)
    --> ⊢ 0 • (cre (14 + a)) ((cre (14 + b)) ((ann i) ((ann j) vac))) ∈ CI.sector (2 * uM) (fun x => x % 2) 7 7
    · simp
  convert add_mem (add_mem (add_mem (k (j := j) ha hb hi) (k (j := j) hb ha hi)) (k (j := i) ha hb hj)) (k (j := i) hb ha hj) using 1
  --> ⊢ … = ut0 a b i j • (cre (14 + a)) ((cre (14 + b)) ((ann i) ((ann j) vac))) + ut0 b a i j • (cre (14 + b)) ((cre (14 + a)) ((ann i) ((ann j) vac))) + ut0 a b j i • (cre (14 + a)) ((cre (14 + b)) ((ann j) ((ann i) vac))) + ut0 b a j i • (cre (14 + b)) ((cre (14 + a)) ((ann j) ((ann i) vac)))
  rw [ann_ann j i]; simp only [map_neg]; rw [cre_cre (14+b) (14+a),uT]; /-> ⊢ (ut0 a b i j - ut0 b a i j - ut0 a b j i + ut0 b a j i) • … = … + ut0 b a i j • -(cre (14 + a)) ((cre (14 + b)) ((ann i) ((ann j) vac))) + ut0 a b j i • -(cre (14 + a)) ((cre (14 + b)) ((ann i) ((ann j) vac))) + ut0 b a j i • - -(cre (14 + a)) ((cre (14 + b)) ((ann i) ((ann j) vac))) -/ module
def bf (p : ℕ) := gto (ua p) (.toLp 2 fun k => ux p k) 0
lemma b0_eq (x) : b0 x=boys 0 x := by
  unfold b0; split_ifs with h; /-> h : x < 1234e-12  ⊢ boys 0 x = boys 0 x -/ rfl
  --> h : ¬x < 1234e-12  ⊢ √π / 2 * erf √x / √x = boys 0 x
  have p : 0<x := lt_of_lt_of_le (by norm_num) (not_lt.1 h)
  have := softCoulomb_eq_erf 1 (sqrt_pos.2 p).ne'
  --> this : softCoulomb 1 √x = erf (1 * √x) / √x
  rw [softCoulomb_eq_boys] at this; simp only [one_mul,one_pow,sq_sqrt p.le] at this; rw [mul_div_assoc,← this]; /-> this : 2 * 1 / √π * boys 0 x = erf √x / √x  ⊢ √π / 2 * (2 * 1 / √π * boys 0 x) = boys 0 x -/ field_simp
lemma hsum (p q F) : hermiteSum (ua p) (.toLp 2 fun k => ux p k) 0 (ua q) (.toLp 2 fun k => ux q k) 0 F=uK p q*F ![0,0,0] := by simp [hermiteSum,uK,prod_range_succ,mul_assoc]
theorem upper (F : Up.Facts) (nr : nuclearRepulsion nuclei=3/3.736+33/8.149+11/4.413) : (molecule 14 7 nuclei).groundEnergy ≤ Eup := by
  obtain ⟨ha,hpi,hW,hn,-⟩ := F
  --> ha : ∀ p < uN, 0 < ua p
  --> hpi : ∀ p < uN, ∀ q < uN, u1 (upi p q) = p ∧ u2 (upi p q) = q ∨ u1 (upi p q) = q ∧ u2 (upi p q) = p
  --> hW : ∀ i < uM, 0 < uW i i;  hn : 0 < unn
  have tb (p) (h : p<uN) : Trial (bf p) := by have := ha p h; unfold bf; /-> this : 0 < ua p  ⊢ Trial (gto (ua p) (WithLp.toLp 2 fun k => ux p ↑k) 0) -/ fun_prop (disch := positivity)
  have ap {p q} (h : p<uN) (k : q<uN) := add_pos (ha p h) (ha q k)
  --> ap : ∀ {p q : ℕ}, p < uN → q < uN → 0 < ua p + ua q
  have orb := orbitals_of_gramSchmidt (U := uU) tb uS uC uW (fun p h q k => by rw [uS,prod_range]; exact gto_overlap (ap h k)) (fun j _ i _ => by conv_lhs => rw [uW]) (fun i p => by conv_lhs => rw [uU]) hW
  --> orb : Orbitals uM (combine uN bf uU)
  have so := CI.SpinOrbitals.interleave (φ := fun _ => combine uN bf uU) fun _ _ => orb
  --> so : CI.SpinOrbitals (2 * uM) (fun x => x % 2) fun p => combine uN bf uU (p / 2)
  have E := elements_molecule 14 7 nuclei
  --> E : Elements (form (molecule 14 7 nuclei)) (nuclearRepulsion nuclei) (form₁ fun y => -(List.map (fun n => n.1 / ‖y - n.2‖) nuclei).sum) fun ρ σ => ∫ (y : Space) (z : Space), ρ y * σ z / ‖y - z‖
  have o := CI.overlap_wave (N := 14) so rfl sec sec; simp only [← sq] at o; rw [nn] at o
  --> o : ∫ (x : Config 14), CI.wave 14 7 (2 * uM) (fun x => x % 2) (fun p => combine uN bf uU (p / 2)) uu x ^ 2 = unn
  have h1 {p q} (h : p<uN) (k : q<uN) : form₁ (fun y => -(nuclei.map fun n => n.1/‖y-n.2‖).sum) (bf p) (bf q)=uh p q := by
    have t1 := tb p h; have t2 := tb q k
    --> t1 : Trial (bf p);  t2 : Trial (bf q)
    have c (z) : un p q z=∫ x, 1/‖x- !₂[0,0,z]‖*(bf p x*bf q x) := by
      rw [bf,bf,gto_coulomb (ap h k),hsum,hermiteCoulomb_zero]; simp [un,uc,productCentre]
    simp only [nuclei,List.map,List.sum_cons,List.sum_nil]
    --> ⊢ form₁ (fun y => -(3 / ‖y - !₂[0, 0, -6.225]‖ + (1 / ‖y - !₂[0, 0, -2.489]‖ + (11 / ‖y - !₂[0, 0, 1.924]‖ + 0)))) (bf p) (bf q) = uh p q
    rw [form₁_eq (by fun_prop) t1 t2,uh,sub_eq_add_neg,sum_range]; congr 1
    --> ⊢ ∑ k, (∫ (x : Space), pd (unit k) (bf p) x * pd (unit k) (bf q) x) / 2 = ∑ i, (∏ j ∈ range 3, if j = ↑i then qm_slopes (ua p) (ux p j) 0 (ua q) (ux q j) 0 else qm_overlap (ua p) (ux p j) 0 (ua q) (ux q j) 0) / 2
    · refine sum_congr rfl fun i _ => ?_; rw [bf,bf,gto_slopes (ap h k),prod_range]; simp only [Fin.val_inj]; /-> i : Fin 3;  x✝ : i ∈ univ  ⊢ (∏ x, if x = i then qm_slopes (ua p) (ux p ↑x) (0 x) (ua q) (ux q ↑x) (0 x) else qm_overlap (ua p) (ux p ↑x) (0 x) (ua q) (ux q ↑x) (0 x)) / 2 = (∏ x, if x = i then qm_slopes (ua p) (ux p ↑x) 0 (ua q) (ux q ↑x) 0 else qm_overlap (ua p) (ux p ↑x) 0 (ua q) (ux q ↑x) 0) / 2 -/ rfl
    --> ⊢ ∫ (x : Space), -(3 / ‖x - !₂[0, 0, -6.225]‖ + (1 / ‖x - !₂[0, 0, -2.489]‖ + (11 / ‖x - !₂[0, 0, 1.924]‖ + 0))) * (bf p x * bf q x) = -(3 * un p q (-6.225) + un p q (-2.489) + 11 * un p q 1.924)
    · simp only [c,← integral_const_mul]; rw [← integral_add (by fun_prop) (by fun_prop),← integral_add (by fun_prop) (by fun_prop),← integral_neg]; congr 1; ext x; /-> x : Space  ⊢ … = -(3 * (1 / ‖x - !₂[0, 0, -6.225]‖ * (bf p x * bf q x)) + 1 / ‖x - !₂[0, 0, -2.489]‖ * (bf p x * bf q x) + 11 * (1 / ‖x - !₂[0, 0, 1.924]‖ * (bf p x * bf q x))) -/ ring
  have h2 {p q r s} (h : p<uN) (k : q<uN) (h' : r<uN) (k' : s<uN) : ∫ y, ∫ z, (bf p*bf q) y*(bf r*bf s) z/‖y-z‖=ue p q r s := by
    simp only [Pi.mul_apply,bf]; rw [gto_repulsion (ap h k) (ap h' k'),hsum,hsum]
    simp [hermiteCoulomb_zero,ue,b0_eq,uc,productCentre,sum_range_succ,mul_assoc]
  have sy (p q r s) : ue p q r s=ue r s p q := by
    simp only [ue,sub_sq_comm (uc p q _),add_comm (ua p+ua q),mul_comm (ua p+ua q),mul_comm (uK p q)]
  have h3 {p q r s} (h : p<uN) (k : q<uN) (h' : r<uN) (k' : s<uN) : (if upi p q≤upi r s then uE (upi p q) (upi r s) else uE (upi r s) (upi p q))=ue p q r s := by
    trans ue (u1 (upi p q)) (u2 (upi p q)) (u1 (upi r s)) (u2 (upi r s))
    --> ⊢ … = ue (u1 (upi p q)) (u2 (upi p q)) (u1 (upi r s)) (u2 (upi r s))
    · split_ifs with e; exact if_pos e; /-> e : ¬upi p q ≤ upi r s  ⊢ uE (upi r s) (upi p q) = ue (u1 (upi p q)) (u2 (upi p q)) (u1 (upi r s)) (u2 (upi r s)) -/ rw [uE,if_pos (by omega),sy]
    --> ⊢ ue (u1 (upi p q)) (u2 (upi p q)) (u1 (upi r s)) (u2 (upi r s)) = ue p q r s
    rcases hpi p h q k with ⟨a,b⟩|⟨a,b⟩ <;> rcases hpi r h' s k' with ⟨c,d⟩|⟨c,d⟩ <;> rw [a,b,c,d] <;> simp only [← h2,h,k,h',k',mul_comm (bf q) (bf p),mul_comm (bf s) (bf r)]
  refine (regular_molecule ..).groundEnergy_le ((smoothable_pauli 7).admits (CI.trial_wave (up := 7) (v := uu) so) CI.pauli_wave) (o ▸ hn) (le_of_eq ?_)
  --> ⊢ (molecule 14 7 nuclei).energy (CI.wave 14 7 (2 * uM) (fun x => x % 2) (fun p => combine uN bf uU (p / 2)) uu) = Eup * ∫ (x : Config 14), CI.wave 14 7 (2 * uM) (fun x => x % 2) (fun p => combine uN bf uU (p / 2)) uu x ^ 2
  rw [o,← form_self,CI.element_wave E so rfl sec sec,CI.element,nn,Eup,← nr,add_mul,div_mul_cancel₀ _ hn.ne',add_assoc]
  have sc {n} {f g : ℕ → ℝ} (h : ∀ i<n, f i=g i) : ∑ i ∈ range n, f i=∑ i ∈ range n, g i := sum_congr rfl fun i k => h i (mem_range.1 k)
  refine congrArg _ (congrArg₂ _ (sc fun p hp => sc fun q hq => ?_) (congrArg (·/2) (sc fun p hp => sc fun q hq => sc fun r hr => sc fun s hs => ?_)))
  --> p : ℕ;  hp : p < 2 * uM;  q : ℕ;  hq : q < 2 * uM
  --> ⊢ (if p % 2 = q % 2 then form₁ (fun y => -(List.map (fun n => n.1 / ‖y - n.2‖) nuclei).sum) (combine uN bf uU (p / 2)) (combine uN bf uU (q / 2)) else 0) * ((dot (2 * uM)) ((ann p) uu)) ((ann q) uu) = if p % 2 = q % 2 then (∑ x ∈ range uN, ∑ y ∈ range uN, uU (p / 2) x * uh x y * uU (q / 2) y) * uG1 p q else 0
  · rw [g1 hp hq,E.one_combine tb,ite_mul,zero_mul]; /-> ⊢ (if p % 2 = q % 2 then (∑ p_1 ∈ range uN, ∑ q_1 ∈ range uN, uU (p / 2) p_1 * form₁ … (bf p_1) (bf q_1) * uU (q / 2) q_1) * uG1 p q else 0) = … -/ refine if_congr .rfl (congrArg (·*_) (sc fun _ h => sc fun _ k => by rw [h1 h k])) rfl
  --> p : ℕ;  hp : p < 2 * uM;  q : ℕ;  hq : q < 2 * uM;  r : ℕ;  hr : r < 2 * uM;  s : ℕ;  hs : s < 2 * uM
  --> ⊢ (if p % 2 = q % 2 ∧ r % 2 = s % 2 then ∫ (y : Space) (z : Space), (combine uN bf uU (p / 2) * combine uN bf uU (q / 2)) y * (combine uN bf uU (r / 2) * combine uN bf uU (s / 2)) z / ‖y - z‖ else 0) * ((dot (2 * uM)) ((ann r) ((ann p) uu))) ((ann s) ((ann q) uu)) = if p % 2 = q % 2 ∧ r % 2 = s % 2 then ug (s / 2) (r / 2) (q / 2) (p / 2) * uG2 p r q s else 0
  · rw [g2 hp hr hq hs,E.two_combine tb,ite_mul,zero_mul]; refine if_congr .rfl (congrArg (·*_) ?_) rfl
    --> ⊢ ∑ p_1 ∈ range uN, ∑ q_1 ∈ range uN, ∑ r_1 ∈ range uN, ∑ s_1 ∈ range uN, (uU (p / 2) p_1 * uU (q / 2) q_1 * ∫ (y : Space) (z : Space), (bf p_1 * bf q_1) y * (bf r_1 * bf s_1) z / ‖y - z‖) * (uU (r / 2) r_1 * uU (s / 2) s_1) = ug (s / 2) (r / 2) (q / 2) (p / 2)
    simp only [ug,uT3,uT2,uT1,mul_sum]; refine sc fun _ a => sc fun _ b => sc fun _ c => sc fun _ d => ?_
    --> a : x✝³ < uN;  b : x✝² < uN;  c : x✝¹ < uN;  d : x✝ < uN
    --> ⊢ (uU (p / 2) x✝³ * uU (q / 2) x✝² * ∫ (y : Space) (z : Space), (bf x✝³ * bf x✝²) y * (bf x✝¹ * bf x✝) z / ‖y - z‖) * (uU (r / 2) x✝¹ * uU (s / 2) x✝) = uU (p / 2) x✝³ * (uU (q / 2) x✝² * (uU (r / 2) x✝¹ * (uU (s / 2) x✝ * if upi x✝³ x✝² ≤ upi x✝¹ x✝ then uE (upi x✝³ x✝²) (upi x✝¹ x✝) else uE (upi x✝¹ x✝) (upi x✝³ x✝²))))
    rw [h2 a b c d,h3 a b c d]; /-> ⊢ uU (p / 2) x✝³ * uU (q / 2) x✝² * ue x✝³ x✝² x✝¹ x✝ * (uU (r / 2) x✝¹ * uU (s / 2) x✝) = uU (p / 2) x✝³ * (uU (q / 2) x✝² * (uU (r / 2) x✝¹ * (uU (s / 2) x✝ * ue x✝³ x✝² x✝¹ x✝))) -/ ring
end UB
end
end

-- Module Main
def Main.Facts : Prop :=
  ((Numerics.«Eup» - Numerics.«Elow») < (2.0197 : ℝ)) ∧
  True
theorem Facts.Ang (h : _root_.Facts) : Ang.Facts :=
  ⟨h.1, h.2.1, trivial⟩
theorem Facts.Om (h : _root_.Facts) : Om.Facts :=
  ⟨h.2.2.1, h.2.2.2.1, h.2.2.2.2.1, trivial⟩
theorem Facts.Atm (h : _root_.Facts) : Atm.Facts :=
  ⟨h.2.2.2.2.2.1, trivial⟩
theorem Facts.At0 (h : _root_.Facts) : At0.Facts := …  -- left out, as it's much like another proof
theorem Facts.At1 (h : _root_.Facts) : At1.Facts := …  -- left out, as it's much like another proof
theorem Facts.At2 (h : _root_.Facts) : At2.Facts := …  -- left out, as it's much like another proof
theorem Facts.Low (h : _root_.Facts) : Low.Facts :=
  ⟨h.2.2.2.2.2.2.2.2.2.2.2.2.2.2.2.2.2.2.2.2.2.2.2.2.2.2.2.2.2.2.2.2.2.2.2.2.2.2.2.2.2.2.2.2.2.2.2.1, h.2.2.2.2.2.2.2.2.2.2.2.2.2.2.2.2.2.2.2.2.2.2.2.2.2.2.2.2.2.2.2.2.2.2.2.2.2.2.2.2.2.2.2.2.2.2.2.2.1, trivial⟩
theorem Facts.Up (h : _root_.Facts) : Up.Facts := …  -- left out, as it's much like another proof
theorem Facts.Main (h : _root_.Facts) : Main.Facts :=
  ⟨h.2.2.2.2.2.2.2.2.2.2.2.2.2.2.2.2.2.2.2.2.2.2.2.2.2.2.2.2.2.2.2.2.2.2.2.2.2.2.2.2.2.2.2.2.2.2.2.2.2.2.2.2.2.1, trivial⟩
section
theorem main : Facts → Claim (0) ∧ ¬Claim (2.0197) := fun h => by
  --> ⊢ Claim 0 ∧ ¬Claim 2.0197
  have a := lower15 h.At0 h.At1 h.At2 h.Low h.Om h.Ang h.Atm
  --> a : Numerics.Elow ≤ (molecule 15 8 nuclei).groundEnergy
  have b := UB.upper h.Up nuc_rep
  --> b : (molecule 14 7 nuclei).groundEnergy ≤ Numerics.Eup
  have c := h.Main.1
  --> c : Numerics.Eup - Numerics.Elow < 2.0197
  exact ⟨sub_nonneg.2 hvz, by unfold Claim quantity; /-> ⊢ ¬2.0197 ≤ (molecule 14 7 nuclei).groundEnergy - (molecule 15 8 nuclei).groundEnergy -/ linarith⟩
end
```
